# The best ionic crystal of charged hard spheres: bounds proved in Lean

## Problem

I want a rigorous lower bound on the Coulomb energy per ion of any number of classical charged hard spheres in three dimensions, however they are arranged. Each has diameter 1 and a charge of +1 or −1 at its centre, and the energy is the sum of qᵢqⱼ/r over the pairs. This is the restricted primitive model of a salt, and I am in effect asking how large a Madelung constant can be. You may not assume that the ions form a lattice, or that their total charge is zero. The known value, from my own Ewald sum for the caesium chloride structure, which is believed to be the ground state, is -0.88134.

## Result

The exact value is between -0.88348546 and -0.88133650. The bounds differ by 0.24% of the size of the lower one.

## The claim in Lean 4

```lean
import Mathlib

abbrev Space := EuclideanSpace ℝ (Fin 3)

/-- Anions have the diameter `1 + mismatch`, and cations `1 - mismatch`. -/
noncomputable def mismatch : ℝ := 0

/-- The radius of an ion of charge `q`. -/
noncomputable def radius (q : ℝ) : ℝ := (1 - mismatch * q) / 2

/-- The Coulomb energy of charges `q` at `x`. -/
noncomputable def energy {N : ℕ} (q : Fin N → ℝ) (x : Fin N → Space) : ℝ :=
  ∑ i, ∑ j ∈ Finset.Iio i, q i * q j / ‖x i - x j‖

/-- Any number of ions that don't overlap have an energy per ion of at least `bound`. -/
def Claim (bound : ℝ) : Prop :=
  ∀ N : ℕ, ∀ q : Fin N → ℝ, ∀ x : Fin N → Space, (∀ i, q i = 1 ∨ q i = -1) →
    (∀ i j, i ≠ j → radius (q i) + radius (q j) ≤ ‖x i - x j‖) → N * bound ≤ energy q x
```

## Numerical facts

These assertions were checked in ball arithmetic. The proof assumes them, as the proposition `Facts` about exact real numbers, with their definitions in the namespace `Numerics`. A body of `...` stands for an array in the certificate.

```python
# The facts behind Solution.lean. See solver/README.md for the argument.
mis = 0.0
lower = -0.88348546

# ---------- Data. Species 0 is the cation. An ion of species s has the class s % nk, and a neighbour
# has the relative species t = 0 (like) or 1 (unlike). Cell c holds the distances from edge(c) to edge(c + 1).
def sizes(i: Nat) -> Nat: ...
def reals(i: Nat) -> Real: ...
def rad(s: Nat) -> Real: ...
def near(s: Nat) -> Real: ...
def edge(c: Nat) -> Real: ...
def step(m: Nat, s: Nat, p: Nat) -> Real: ...
def vloc(s: Nat, t: Nat, c: Nat, l: Nat, r: Nat, i: Nat) -> Real: ...
def gloc(v: Nat, s: Nat, c: Nat, m: Nat, i: Nat) -> Real: ...
def profile(v: Nat, l: Nat) -> Real: ...
def pedge(n: Nat) -> Real: ...
def pcell(n: Nat, i: Nat) -> Nat: ...
def weight(w: Nat, i: Nat) -> Real: ...
def star(s: Nat, w: Nat, l: Nat) -> Real: ...
def zmax(s: Nat) -> Real: ...
def starlp(s: Nat, w: Nat, n: Nat, l: Nat) -> Real: ...
def starsos(s: Nat, w: Nat, n: Nat) -> Nat: ...
def expo(a: Nat, i: Nat) -> Nat: ...
def famsize(f: Nat) -> Nat: ...
def fambasis(f: Nat, a: Nat, i: Nat) -> Nat: ...
def famrank(c: Nat, f: Nat) -> Nat: ...
def famstart(c: Nat, f: Nat) -> Nat: ...
def famdata(i: Nat) -> Real: ...
def ideal(c: Nat, a: Nat) -> Real: ...
def node(l: Nat, a: Nat, i: Nat) -> Real: ...
def harm(c: Nat, l: Nat, r: Nat, a: Nat, j: Nat) -> Real: ...
def orbit(k: Nat) -> Nat: ...
def hashed(h: Nat) -> Nat: ...
def key(p: Nat, i: Nat) -> Nat: ...
def pid(s: Nat, t: Nat, u: Nat, a: Nat, b: Nat) -> Nat: ...

nk = sizes(0)
nr = sizes(1)  # cells within the range of the three-point kernel
nc = sizes(2)  # all cells
rank = sizes(3)
nstep = sizes(4)
nfar = sizes(5)  # beyond nfar / 256 only the two-point function is left
npair = sizes(6)
npe = sizes(7)
nw = sizes(8)
nsos = sizes(9)
norb = sizes(10)
nideal = sizes(11)
hrank = sizes(12)
nv = sizes(16)
rho = reals(0)
rstar = reals(1)
eps = reals(2)
eta = reals(3)
margin = reals(4)
relative = reals(5)

assert 0 < nk and nk <= 2 and all(0 < rad(s) for s in range(nk))
assert nv == 0 or (512 * rho <= nfar and all(rad(s) <= rho and rad(s) + rho <= edge(nr) for s in range(nk)))
assert all(2 * rad(s) <= near(s) for s in range(nk)) and rad(0) + rad(1 % nk) <= 1 and near(1 % nk) <= 1 + mis
assert 0 < nr and nr <= nc and edge(0) == 0 and 0 < edge(1) and 2 * edge(nr) <= edge(nc)
assert all(edge(i) <= edge(j) for j in range(nc + 1) for i in range(j + 1))
assert 0 < eta and 1 < rstar and 256 * edge(nr) <= nfar

# ---------- Polynomials. shift(a, b, i, p) is the coefficient of x^p in (a + b x)^i.
def shift(a: Real, b: Real, i: Nat, p: Nat) -> Real:
    return choose(i, p) * a ** (i - p) * b ** p

@table(64, 64)
def binom(i: Nat, p: Nat) -> Real:
    return choose(i, p)

@table(2, 64, 64)
def halve(h: Nat, i: Nat, p: Nat) -> Real:
    return shift(real(h) - 1 / 2, 1 / 2, i, p)

@table(24, 24)
def leg(l: Nat, k: Nat) -> Real:
    return (real(1) if k == l else 0) if l < 2 else ((2 * real(l) - 1) * (0 if k == 0 else leg(l - 1, k - 1)) - (real(l) - 1) * leg(l - 2, k)) / l

def sign(t: Nat) -> Real:
    return 1 - 2 * real(t)

def mid(c: Nat) -> Real:
    return (edge(c) + edge(c + 1)) / 2

def half(c: Nat) -> Real:
    return (edge(c + 1) - edge(c)) / 2

def dmin(s: Nat, t: Nat) -> Real:
    return near(s) if t == 0 else 1

# ---------- The three-point kernel, in powers of the two distances from its centre. Cell 0 holds the centre itself.
@table(nk, 2, nr, 16, rank, 7)
def vc(s: Nat, t: Nat, c: Nat, l: Nat, r: Nat, i: Nat) -> Real:
    return 0 if c == 0 and l != 0 else sum(vloc(s, t, c, l, r, j) * shift(-mid(c) / half(c), 1 / half(c), j, i) for j in range(4))

@table(nv, nk, nr, 24, 7)
def gc(v: Nat, s: Nat, c: Nat, m: Nat, i: Nat) -> Real:
    return 0 if c == 0 and m % 8 != 0 else sum(gloc(v, s, c, m, j) * shift(-mid(c) / half(c), 1 / half(c), j, i) for j in range(7))

@table(nw, 2, nr, 7)
def wc(w: Nat, t: Nat, c: Nat, i: Nat) -> Real:
    def x(j: Nat) -> Real: return shift(-1 / (rstar - 1), 1 / (rstar - 1), j, i)
    return (weight(w, 0) * x(0) + 3 * (weight(w, 1) - weight(w, 0)) * x(1) + 3 * (weight(w, 2) - 2 * weight(w, 1) + weight(w, 0)) * x(2)
        + (weight(w, 3) - 3 * weight(w, 2) + 3 * weight(w, 1) - weight(w, 0)) * x(3)) if t == 1 and 1 <= edge(c) and edge(c + 1) <= rstar else 0

def square(s: Nat, t: Nat, u: Nat, a: Nat, b: Nat, l: Nat, i: Nat, j: Nat) -> Real:
    return (sum(vc(s, t, a, l, r, i) * vc(s, u, b, l, r, j) for r in range(rank))
        + sum((eta - 1) * sign(t) * sign(u) * (gc(v, s, a, m, i) * gc(v, s, b, m, j)) if m % 8 == l else 0 for v in range(nv) for m in range(24))
        + (nv * (24 * (eps * eps / eta)) if l == 0 and j == 0 and i == 0 else 0))

def kernel(s: Nat, t: Nat, u: Nat, a: Nat, b: Nat, l: Nat, i: Nat, j: Nat) -> Real:
    return square(s, t, u, a, b, l, i, j) + sum(star(s, w, l) * (wc(w, t, a, i) * wc(w, u, b, j)) for w in range(nw))

# ---------- The void inequality. Mode 24 is the profile itself.
@table(nv, 24)
def ac(v: Nat, k: Nat) -> Real:
    return 0 if k % 2 == 0 else sum(profile(v, l) * leg(l, k) for l in range(24)) / rho ** k

def width(s: Nat, m: Nat) -> Real:
    return rho if m == 24 else rad(s)

@table(nv, nk, 25, 24)
def ec(v: Nat, s: Nat, m: Nat, j: Nat) -> Real:
    return ac(v, j) if m == 24 else leg(m % 8 + 1 + 2 * (m // 8), j) / rad(s) ** j

@table(nk, 25, 2, 48, 48)
def ends(s: Nat, m: Nat, h: Nat, i: Nat, d: Nat) -> Real:
    return 1 / (real(i) + 1) * (shift(rho, -1, i + 1, d) - shift(sign(h) * width(s, m), 0, i + 1, d))

@table(nv, nk, 25, 2, 48)
def overlap(v: Nat, s: Nat, m: Nat, h: Nat, d: Nat) -> Real:
    return sum(0 if d < k - i else ec(v, s, m, j) * ac(v, k) * binom(k, i) * ends(s, m, h, j + i, d - (k - i)) for j in range(24) for k in range(24) for i in range(k + 1))

# The coefficients of r^8 times the projection. f = 0 below the cutoff rho - sign(h) width, and 1 above it.
@table(nv, nk, 25, 2, 2, 56)
def part(v: Nat, s: Nat, m: Nat, h: Nat, f: Nat, e: Nat) -> Real:
    return sum(0 if e < 7 - k else leg(m % 8, k) * overlap(v, s, m, h, d) / (real(d + k) + 1) * shift(f * (rho - sign(h) * width(s, m)), 1 - real(f), d + k + 1, e - (7 - k)) for k in range(8) for d in range(48))

def side(s: Nat, m: Nat, h: Nat, lo: Real, hi: Real) -> Nat:
    return 0 if hi <= rho - sign(h) * width(s, m) else 1 if rho - sign(h) * width(s, m) <= lo else 2

def sided(s: Nat, m: Nat, lo: Real, hi: Real) -> Nat:
    return max(side(s, m, 0, lo, hi), side(s, m, 1, lo, hi))

def beta(v: Nat, s: Nat, m: Nat, lo: Real, hi: Real, e: Nat) -> Real:
    return part(v, s, m, 1, side(s, m, 1, lo, hi), e) - part(v, s, m, 0, side(s, m, 0, lo, hi), e)

# The highest modes are left out.
def scale(s: Nat, m: Nat) -> Real:
    return 0 if 8 <= m % 8 + 2 * (m // 8) else 1 / sqrt(2 * rad(s) / (2 * real(m % 8 + 1 + 2 * (m // 8)) + 1) / (2 * real(m % 8) + 1))

assert all(abs(scale(s, m) * (overlap(v, s, m, 1, 0) - overlap(v, s, m, 0, 0) if m % 8 == 0 else 0) - gc(v, s, 0, m, 0)) <= eps for v in range(nv) for s in range(nk) for m in range(24))

# ---------- The two-point function: r f(r) is a quadratic spline on the mesh 1 / 256.
def lag(m: Nat, s: Nat, t: Nat, k: Nat) -> Real:
    return sum(step(m, s, p) * step(m, t, p + k) for p in range(nstep - k))

@table(3, 3, nstep + nfar + 2)
def phi(s: Nat, t: Nat, k: Nat) -> Real:
    return sum((lag(m, s, t, k) + lag(m, t, s, k)) / 512 for m in range(3))

@table(3, 3, nstep + nfar + 2)
def area(s: Nat, t: Nat, k: Nat) -> Real:
    return sum((phi(s, t, j) + phi(s, t, j + 1)) / 2 for j in range(k))

assert all(k < nfar or (2 * area(s, t, k) <= sign(s) * sign(t) and 2 * area(s, t, k) + phi(s, t, k) <= sign(s) * sign(t)) for k in range(nstep + nfar + 1) for s in range(2) for t in range(2))

# ---------- The star inequalities: g = star(s, w, l < 16), alpha = star(s, w, 16) and beta = star(s, w, 17).
assert all(0 <= weight(w, i) and weight(w, i) <= 1 for w in range(nw) for i in range(4))
assert all(1 <= zmax(s) or 2 * rstar ** 2 * (1 - zmax(s)) + (rstar - 1) ** 2 <= near((s + 1) % nk) ** 2 for s in range(nk))

@table(nk, nw, 16)
def gpow(s: Nat, w: Nat, k: Nat) -> Real:
    return sum(star(s, w, l) * leg(l, k) for l in range(16))

# Delsarte's certificate for n directions has the Legendre coefficients starlp(l < 16), and the constant starlp(16).
def lpslope(s: Nat, w: Nat, n: Nat) -> Real:
    return star(s, w, 16) - sum(abs(starlp(s, w, n, l)) for l in range(16))

# A monomial in the products 01, 02, 03, 12, 13, 23 of four directions belongs to an orbit under relabelling.
def pair(a: Nat, b: Nat) -> Nat:
    return b * b + a if a < b else a * a + a + b

def code1(a: Nat, b: Nat, c: Nat, d: Nat, e: Nat, f: Nat) -> Nat:
    return pair(pair(a, pair(b, c)), pair(d, pair(e, f)))

def code2(a: Nat, b: Nat, c: Nat, d: Nat, e: Nat, f: Nat) -> Nat:
    return min(code1(a, b, c, d, e, f), code1(a, d, e, b, c, f))

def code3(a: Nat, b: Nat, c: Nat, d: Nat, e: Nat, f: Nat) -> Nat:
    return min(code2(a, b, c, d, e, f), min(code2(d, b, f, a, e, c), code2(b, a, c, d, f, e)))

def code4(a: Nat, b: Nat, c: Nat, d: Nat, e: Nat, f: Nat) -> Nat:
    return min(min(code3(a, b, c, d, e, f), code3(e, f, c, d, a, b)), min(code3(c, b, a, f, e, d), code3(a, c, b, e, d, f)))

@table(16, 13, 13, 13, 13, 13)
def cls(a: Nat, b: Nat, c: Nat, d: Nat, e: Nat, f: Nat) -> Nat:
    x = code4(a, b, c, d, e, f)
    k = hashed(x % sizes(13))
    return k if k < norb and orbit(k) == x else norb

def pick(k: Nat, x: Real, a: Nat, b: Nat, c: Nat, d: Nat, e: Nat, f: Nat) -> Real:
    return (abs(x) if k == norb else x) if cls(a, b, c, d, e, f) == k else 0

# The term for the last two directions distinct, with the weight y, and for them equal, with the weight x.
def pick2(k: Nat, x: Real, y: Real, a: Nat, b: Nat, c: Nat, d: Nat, e: Nat, f: Nat) -> Real:
    return pick(k, y * x, a, b, c, d, e, f) + pick(k, x, a, b + c, 0, d + e, 0, 0)

# x times a monomial times the multiplier of the family f, or times the Gram determinant, which vanishes.
def times(f: Nat, k: Nat, x: Real, zm: Real, e0: Nat, e1: Nat, e2: Nat, e3: Nat, e4: Nat, e5: Nat) -> Real:
    return (
        pick(k, x, e0, e1, e2, e3, e4, e5) if f == 0 else
        pick(k, -x, e0 + 1, e1, e2, e3, e4, e5) + pick(k, (zm) * x, e0, e1, e2, e3, e4, e5) if f == 1 else
        pick(k, x, e0 + 1, e1, e2, e3, e4, e5) + pick(k, x, e0, e1, e2, e3, e4, e5) if f == 2 else
        pick(k, -x, e0 + 2, e1, e2, e3, e4, e5) + pick(k, (zm - 1) * x, e0 + 1, e1, e2, e3, e4, e5) + pick(k, (zm) * x, e0, e1, e2, e3, e4, e5) if f == 3 else 0)

def times2(f: Nat, k: Nat, x: Real, y: Real, zm: Real, e0: Nat, e1: Nat, e2: Nat, e3: Nat, e4: Nat, e5: Nat) -> Real:
    return (
        pick2(k, x, y, e0, e1, e2, e3, e4, e5) if f == 0 else
        pick2(k, -x, y, e0 + 1, e1, e2, e3, e4, e5) + pick2(k, (zm) * x, y, e0, e1, e2, e3, e4, e5) if f == 1 else
        pick2(k, -x, y, e0 + 2, e1, e2, e3, e4, e5 + 1) + pick2(k, x, y, e0 + 1, e1 + 1, e2, e3, e4 + 1, e5) + pick2(k, x, y, e0 + 1, e1, e2 + 1, e3 + 1, e4, e5) + pick2(k, -x, y, e0, e1 + 1, e2 + 1, e3, e4, e5) + pick2(k, -x, y, e0, e1, e2, e3 + 1, e4 + 1, e5) + pick2(k, x, y, e0, e1, e2, e3, e4, e5 + 1) if f == 2 else
        pick2(k, -x, y, e0, e1 + 1, e2 + 1, e3, e4, e5) + pick2(k, x, y, e0, e1, e2, e3, e4, e5 + 1) if f == 3 else
        pick2(k, x, y, e0, e1 + 2, e2 + 2, e3, e4, e5) + pick2(k, x, y, e0, e1 + 2, e2, e3, e4, e5) + pick2(k, (-4) * x, y, e0, e1 + 1, e2 + 1, e3, e4, e5 + 1) + pick2(k, x, y, e0, e1, e2 + 2, e3, e4, e5) + pick2(k, (2) * x, y, e0, e1, e2, e3, e4, e5 + 2) + pick2(k, -x, y, e0, e1, e2, e3, e4, e5) if f == 4 else
        pick2(k, -x, y, e0, e1 + 3, e2 + 3, e3, e4, e5) + pick2(k, (-3) * x, y, e0, e1 + 3, e2 + 1, e3, e4, e5) + pick2(k, (9) * x, y, e0, e1 + 2, e2 + 2, e3, e4, e5 + 1) + pick2(k, (3) * x, y, e0, e1 + 2, e2, e3, e4, e5 + 1) + pick2(k, (-3) * x, y, e0, e1 + 1, e2 + 3, e3, e4, e5) + pick2(k, (-12) * x, y, e0, e1 + 1, e2 + 1, e3, e4, e5 + 2) + pick2(k, (3) * x, y, e0, e1 + 1, e2 + 1, e3, e4, e5) + pick2(k, (3) * x, y, e0, e1, e2 + 2, e3, e4, e5 + 1) + pick2(k, (4) * x, y, e0, e1, e2, e3, e4, e5 + 3) + pick2(k, (-3) * x, y, e0, e1, e2, e3, e4, e5 + 1) if f == 5 else
        pick2(k, x, y, e0, e1 + 4, e2 + 4, e3, e4, e5) + pick2(k, (6) * x, y, e0, e1 + 4, e2 + 2, e3, e4, e5) + pick2(k, x, y, e0, e1 + 4, e2, e3, e4, e5) + pick2(k, (-16) * x, y, e0, e1 + 3, e2 + 3, e3, e4, e5 + 1) + pick2(k, (-16) * x, y, e0, e1 + 3, e2 + 1, e3, e4, e5 + 1) + pick2(k, (6) * x, y, e0, e1 + 2, e2 + 4, e3, e4, e5) + pick2(k, (40) * x, y, e0, e1 + 2, e2 + 2, e3, e4, e5 + 2) + pick2(k, (-4) * x, y, e0, e1 + 2, e2 + 2, e3, e4, e5) + pick2(k, (8) * x, y, e0, e1 + 2, e2, e3, e4, e5 + 2) + pick2(k, (-2) * x, y, e0, e1 + 2, e2, e3, e4, e5) + pick2(k, (-16) * x, y, e0, e1 + 1, e2 + 3, e3, e4, e5 + 1) + pick2(k, (-32) * x, y, e0, e1 + 1, e2 + 1, e3, e4, e5 + 3) + pick2(k, (16) * x, y, e0, e1 + 1, e2 + 1, e3, e4, e5 + 1) + pick2(k, x, y, e0, e1, e2 + 4, e3, e4, e5) + pick2(k, (8) * x, y, e0, e1, e2 + 2, e3, e4, e5 + 2) + pick2(k, (-2) * x, y, e0, e1, e2 + 2, e3, e4, e5) + pick2(k, (8) * x, y, e0, e1, e2, e3, e4, e5 + 4) + pick2(k, (-8) * x, y, e0, e1, e2, e3, e4, e5 + 2) + pick2(k, x, y, e0, e1, e2, e3, e4, e5) if f == 6 else
        pick2(k, -x, y, e0, e1 + 5, e2 + 5, e3, e4, e5) + pick2(k, (-10) * x, y, e0, e1 + 5, e2 + 3, e3, e4, e5) + pick2(k, (-5) * x, y, e0, e1 + 5, e2 + 1, e3, e4, e5) + pick2(k, (25) * x, y, e0, e1 + 4, e2 + 4, e3, e4, e5 + 1) + pick2(k, (50) * x, y, e0, e1 + 4, e2 + 2, e3, e4, e5 + 1) + pick2(k, (5) * x, y, e0, e1 + 4, e2, e3, e4, e5 + 1) + pick2(k, (-10) * x, y, e0, e1 + 3, e2 + 5, e3, e4, e5) + pick2(k, (-100) * x, y, e0, e1 + 3, e2 + 3, e3, e4, e5 + 2) + pick2(k, (-60) * x, y, e0, e1 + 3, e2 + 1, e3, e4, e5 + 2) + pick2(k, (10) * x, y, e0, e1 + 3, e2 + 1, e3, e4, e5) + pick2(k, (50) * x, y, e0, e1 + 2, e2 + 4, e3, e4, e5 + 1) + pick2(k, (140) * x, y, e0, e1 + 2, e2 + 2, e3, e4, e5 + 3) + pick2(k, (-40) * x, y, e0, e1 + 2, e2 + 2, e3, e4, e5 + 1) + pick2(k, (20) * x, y, e0, e1 + 2, e2, e3, e4, e5 + 3) + pick2(k, (-10) * x, y, e0, e1 + 2, e2, e3, e4, e5 + 1) + pick2(k, (-5) * x, y, e0, e1 + 1, e2 + 5, e3, e4, e5) + pick2(k, (-60) * x, y, e0, e1 + 1, e2 + 3, e3, e4, e5 + 2) + pick2(k, (10) * x, y, e0, e1 + 1, e2 + 3, e3, e4, e5) + pick2(k, (-80) * x, y, e0, e1 + 1, e2 + 1, e3, e4, e5 + 4) + pick2(k, (60) * x, y, e0, e1 + 1, e2 + 1, e3, e4, e5 + 2) + pick2(k, (-5) * x, y, e0, e1 + 1, e2 + 1, e3, e4, e5) + pick2(k, (5) * x, y, e0, e1, e2 + 4, e3, e4, e5 + 1) + pick2(k, (20) * x, y, e0, e1, e2 + 2, e3, e4, e5 + 3) + pick2(k, (-10) * x, y, e0, e1, e2 + 2, e3, e4, e5 + 1) + pick2(k, (16) * x, y, e0, e1, e2, e3, e4, e5 + 5) + pick2(k, (-20) * x, y, e0, e1, e2, e3, e4, e5 + 3) + pick2(k, (5) * x, y, e0, e1, e2, e3, e4, e5 + 1) if f == 7 else 0)

def timesdet(k: Nat, x: Real, e0: Nat, e1: Nat, e2: Nat, e3: Nat, e4: Nat, e5: Nat) -> Real:
    return pick(k, x, e0 + 2, e1, e2, e3, e4, e5 + 2) + pick(k, -x, e0 + 2, e1, e2, e3, e4, e5) + pick(k, (2) * x, e0 + 1, e1 + 1, e2, e3 + 1, e4, e5) + pick(k, (-2) * x, e0 + 1, e1 + 1, e2, e3, e4 + 1, e5 + 1) + pick(k, (-2) * x, e0 + 1, e1, e2 + 1, e3 + 1, e4, e5 + 1) + pick(k, (2) * x, e0 + 1, e1, e2 + 1, e3, e4 + 1, e5) + pick(k, x, e0, e1 + 2, e2, e3, e4 + 2, e5) + pick(k, -x, e0, e1 + 2, e2, e3, e4, e5) + pick(k, (-2) * x, e0, e1 + 1, e2 + 1, e3 + 1, e4 + 1, e5) + pick(k, (2) * x, e0, e1 + 1, e2 + 1, e3, e4, e5 + 1) + pick(k, x, e0, e1, e2 + 2, e3 + 2, e4, e5) + pick(k, -x, e0, e1, e2 + 2, e3, e4, e5) + pick(k, -x, e0, e1, e2, e3 + 2, e4, e5) + pick(k, (2) * x, e0, e1, e2, e3 + 1, e4 + 1, e5 + 1) + pick(k, -x, e0, e1, e2, e3, e4 + 2, e5) + pick(k, -x, e0, e1, e2, e3, e4, e5 + 2) + pick(k, x, e0, e1, e2, e3, e4, e5)

@table(nsos, 12, famsize(0), famsize(0))
def gram(c: Nat, f: Nat, a: Nat, b: Nat) -> Real:
    return sum(famdata(famstart(c, f) + r * famsize(f) + a) * famdata(famstart(c, f) + r * famsize(f) + b) for r in range(famrank(c, f))) if a < famsize(f) and b < famsize(f) else 0

def squares(c: Nat, zm: Real, k: Nat) -> Real:
    return sum(times(f, k, gram(c, f, a, b), zm, fambasis(f, a, 0) + fambasis(f, b, 0), fambasis(f, a, 1) + fambasis(f, b, 1), fambasis(f, a, 2) + fambasis(f, b, 2),
        fambasis(f, a, 3) + fambasis(f, b, 3), fambasis(f, a, 4) + fambasis(f, b, 4), fambasis(f, a, 5) + fambasis(f, b, 5)) for f in range(4) for a in range(famsize(f)) for b in range(famsize(f)))

def poles(c: Nat, zm: Real, n: Real, k: Nat) -> Real:
    return sum(times2(f, k, gram(c, f + 4, a, b), n - 3, zm, fambasis(f + 4, a, 0) + fambasis(f + 4, b, 0), fambasis(f + 4, a, 1), fambasis(f + 4, b, 1),
        fambasis(f + 4, a, 3), fambasis(f + 4, b, 3), 0) for f in range(12 - 4) for a in range(famsize(f + 4)) for b in range(famsize(f + 4)))

@table(nsos, 13, hrank, 13, 13, 13)
def hc(c: Nat, l: Nat, r: Nat, p: Nat, q: Nat, e: Nat) -> Real:
    return sum(0 if e < j else harm(c, l, r, a, j) * node(l, a, 0) ** p * node(l, a, 1) ** q
        * shift(node(l, a, 0) ** 2 + node(l, a, 1) ** 2, 2 * node(l, a, 0) * node(l, a, 1), (l - (p + q)) // 2, e - j) for a in range(l + 1) for j in range(7))

@table(nsos, 13, 13, 13, 13, 13)
def hgram(c: Nat, d: Nat, p: Nat, q: Nat, e: Nat, f: Nat) -> Real:
    return sum(leg(l, d) * (hc(c, l, r, p, d - p, e) * hc(c, l, r, q, d - q, f)) for l in range(13) for r in range(hrank))

def pairs(c: Nat, n: Real, k: Nat) -> Real:
    def term(x: Real, a: Nat, b: Nat, g: Nat, h: Nat, e: Nat, f: Nat) -> Real:
        y = (n - 2) * x
        return (pick(k, (n - 3) * y, a, b, g, h, e, f) + pick(k, y, a + h, g + f, 0, e, 0, 0) + pick(k, y, a + e, b + f, 0, h, 0, 0) + pick(k, y, a + b, g, 0, e + f, 0, 0)
            + pick(k, y, a + g, b, 0, h + f, 0, 0) + pick(k, x, a + g + h + f, 0, 0, 0, 0, 0) + pick(k, x, a + b + e + f, 0, 0, 0, 0, 0))
    return sum(0 if d + i + j > sizes(14) and hgram(c, d, p, u + v, i, j) == 0 else term(binom(d, p) * binom(p, u) * binom(d - p, v) * hgram(c, d, p, u + v, i, j), i, u, p - u, v, d - p - v, j)
        for d in range(13) for p in range(d + 1) for u in range(p + 1) for v in range(d - p + 1) for i in range(13) for j in range(13))

def residue(s: Nat, w: Nat, c: Nat, n: Real, k: Nat) -> Real:
    return (squares(c, zmax(s), k) + poles(c, zmax(s), n, k) + pairs(c, n, k)
        + sum(timesdet(k, ideal(c, a), expo(a, 0), expo(a, 1), expo(a, 2), expo(a, 3), expo(a, 4), expo(a, 5)) for a in range(nideal))
        + sum(pick(k, -gpow(s, w, i), i, 0, 0, 0, 0, 0) for i in range(16)) + pick(k, -ideal(c, nideal), 0, 0, 0, 0, 0, 0))

@table(nk, nw, 13, norb + 1)
def misfit(s: Nat, w: Nat, n: Nat, k: Nat) -> Real:
    return abs(residue(s, w, starsos(s, w, n), n, k)) if starsos(s, w, n) < nsos else 0

# ---------- Polynomials in one variable that must not be positive. Kind 0 is Delsarte's condition,
# kind 1 is the excess of the pair terms over the Coulomb energy, and the others are errors in the void modes.
@table(nk, 2, nr, 56)
def diagonal(s: Nat, t: Nat, c: Nat, e: Nat) -> Real:
    return (sum(sum(square(s, t, t, c, c, l, i, j) for l in range(16)) if e == i + j + 8 else 0 for i in range(7) for j in range(7))
        + sum(2 * square(s, 0, t, 0, c, 0, 0, j) + sum(star(s, w, 16) * wc(w, t, c, j) for w in range(nw)) if e == j + 8 else 0 for j in range(7)))

def ordered(s: Nat, t: Nat, n: Nat, e: Nat) -> Real:
    k = pcell(n, 1)
    return ((0 if e < 7 else (area(s, t, k) - sign(s) * sign(t) / 2) * shift(-real(k), 256, 0, e - 7) + phi(s, t, k) * shift(-real(k), 256, 1, e - 7)
            + (phi(s, t, k + 1) - phi(s, t, k)) / 2 * shift(-real(k), 256, 2, e - 7))
        + sign(s) * sign(t) * sum(beta(v, 0, 24, pedge(n), pedge(n + 1), e) for v in range(nv)) + (diagonal(s % nk, (s + t) % 2, pcell(n, 0), e) if pcell(n, 0) < nr else 0))

def miss(h: Nat, v: Nat, s: Nat, m: Nat, c: Nat, e: Nat) -> Real:
    return sign(h) * (scale(s, m) * beta(v, s, m, edge(c), edge(c + 1), e) - sum(gc(v, s, c, m, j) if e == j + 8 else 0 for j in range(7))) - (eps if e == 8 else 0)

def line(kind: Nat, s: Nat, t: Nat, n: Nat, e: Nat) -> Real:
    return ((sum((abs(starlp(s, t, n, l)) - star(s, t, l)) * leg(l, e) for l in range(16)) if e < 16 else 0) + (starlp(s, t, n, 16) if e == 0 else 0) if kind == 0 else
        ordered(s, t, n, e) + ordered(t, s, n, e) if kind == 1 else miss(kind % 2, kind // 2 - 1, s, t, n, e))

def bisect(depth: Nat, kind: Nat, s: Nat, t: Nat, n: Nat, x: Real, h: Real) -> Nat:
    @table(56)
    def c(e: Nat) -> Real: return line(kind, s, t, n, e)
    @table(56)
    def power(e: Nat) -> Real: return x ** e
    def local(p: Nat) -> Real: return h ** p * sum(c(e) * binom(e, p) * power(e - p) for e in range(56))
    return 0 if local(0) + sum(abs(local(p + 1)) for p in range(55)) <= 0 else 1 if depth == 0 else (
        bisect(depth - 1, kind, s, t, n, x + h / 2, h / 2) if bisect(depth - 1, kind, s, t, n, x - h / 2, h / 2) == 0 else 1)

def below(kind: Nat, s: Nat, t: Nat, n: Nat, lo: Real, hi: Real) -> Nat:
    return bisect(30, kind, s, t, n, (lo + hi) / 2, (hi - lo) / 2)

assert all((4 <= n and n * (real(n) - 1) * (sum(misfit(s, w, n, k) for k in range(norb + 1)) + ideal(starsos(s, w, n), nideal)) <= star(s, w, 16) * n + star(s, w, 17)) if starsos(s, w, n) < nsos else
    ((n < 2 or below(0, s, w, n, -1, zmax(s)) == 0) and 0 <= n * (real(n) - 1) * starlp(s, w, n, 16) + n * lpslope(s, w, n) + star(s, w, 17)) for s in range(nk) for w in range(nw) for n in range(13))
assert all(nsos <= starsos(s, w, 12) and 0 <= starlp(s, w, 12, 16) and 0 <= 24 * starlp(s, w, 12, 16) + lpslope(s, w, 12) for s in range(nk) for w in range(nw))
assert all(edge(c + 1) <= min(near(s), 1) or (sided(s, m, edge(c), edge(c + 1)) < 2 and all(below(2 * (v + 1) + h, s, m, c, edge(c), edge(c + 1)) == 0 for h in range(2)))
    for c in range(nr) for v in range(nv) for s in range(nk) for m in range(24))
assert all(pedge(0) <= min(near(s), 1) for s in range(nk)) and nfar <= 256 * pedge(npe)
assert all(pcell(n, 1) <= 256 * pedge(n) and 256 * pedge(n + 1) <= real(pcell(n, 1)) + 1 and pcell(n, 0) <= nr and edge(pcell(n, 0)) <= pedge(n)
    and (pcell(n, 0) == nr or pedge(n + 1) <= edge(pcell(n, 0) + 1)) and sided(0, 24, pedge(n), pedge(n + 1)) < 2
    and all(pedge(n + 1) <= dmin(s % nk, (s + t) % 2) or below(1, s, t, n, pedge(n), pedge(n + 1)) == 0 for s in range(2) for t in range(s + 1)) for n in range(npe))

# ---------- The bound is minus the largest self-energy. If cations can come closer than near(0), those that do
# form the species 2. They enter only the two-point function, and their repulsion pays them a bonus.
bonus = reals(6)
ncrowd = sizes(17)

def first(t: Nat) -> Nat:
    return ncrowd if t == 0 else 256 if t == 1 else 0

def ceiling(t: Nat, k: Nat) -> Real:
    return sign(t % 2) - (bonus * (real(k) + 1) / 128 if t == 2 and k <= ncrowd else 0)

assert all(show(256 * phi(s, s, 0) + sum(overlap(v, 0, 24, 1, 0) - overlap(v, 0, 24, 0, 0) for v in range(nv)) + square(s % nk, 0, 0, 0, 0, 0, 0, 0)
    + sum(star(s % nk, w, 17) for w in range(nw))) <= -lower for s in range(2)) and (near(0) <= 1 - mis or (
    0 <= bonus and 256 * near(0) <= ncrowd and ncrowd < nfar and 256 <= nfar and 256 * phi(2, 2, 0) - bonus <= -lower
    and all(k < first(t) or (2 * area(2, t, k) <= ceiling(t, k) and 2 * area(2, t, k) + phi(2, t, k) <= ceiling(t, k)) for k in range(nstep + nfar + 1) for t in range(3))
    and ncrowd <= 256 * near(0)))

# ---------- Triangles. (a b)^15 P_l(cos) is the sum of angular(l, n, e) a^e b^(30 - 2n - e) c^(2n).
@table(16, 16, 31)
def angular(l: Nat, n: Nat, e: Nat) -> Real:
    return sum(leg(l, k) / 2 ** k * binom(k, n) * (-1) ** n * binom(k - n, m) if e == 15 - k + 2 * m else 0 for k in range(16) for m in range(k - n + 1))

order3 = sizes(15)

@table(nc, 46, order3)
def cellpow(c: Nat, i: Nat, p: Nat) -> Real:
    return shift(mid(c), half(c), i, p)

@table(nc, 46)
def widepow(c: Nat, i: Nat) -> Real:
    return (abs(mid(c)) + 40 * abs(half(c))) ** i

@table(npair, 16, 7, 7)
def Y0(p: Nat, l: Nat, i: Nat, j: Nat) -> Real:
    return kernel(key(p, 0), key(p, 1), key(p, 2), key(p, 3), key(p, 4), l, i, j)

@table(npair, 16, 31, 7, 7)
def Y1(p: Nat, n: Nat, e: Nat, i: Nat, j: Nat) -> Real:
    return sum(angular(l, n, e) * Y0(p, l, i, j) for l in range(16)) if e < 31 - 2 * n else 0

@table(npair, 16, order3, 37)
def Y2(p: Nat, n: Nat, q: Nat, d: Nat) -> Real:
    return sum(sum(Y1(p, n, d - i, i, j) * cellpow(key(p, 4), 30 - 2 * n - (d - i) + j, q) for j in range(7)) if i <= d and d - i < 31 - 2 * n else 0 for i in range(7))

@table(npair, order3, order3, 16)
def Y3(p: Nat, r: Nat, q: Nat, n: Nat) -> Real:
    return sum(Y2(p, n, q, d) * cellpow(key(p, 3), d, r) for d in range(37 - 2 * n)) if r + q < order3 else 0

@table(npair, 16)
def wide(p: Nat, n: Nat) -> Real:
    return sum(abs(Y1(p, n, e, i, j)) * widepow(key(p, 3), e + i) * widepow(key(p, 4), 30 - 2 * n - e + j) for e in range(31 - 2 * n) for i in range(7) for j in range(7))

def known(s: Nat, t: Nat, u: Nat, a: Nat, b: Nat) -> Nat:
    return 0 if nr <= b or (key(pid(s, t, u, a, b), 0) == s and key(pid(s, t, u, a, b), 1) == t and key(pid(s, t, u, a, b), 2) == u
        and key(pid(s, t, u, a, b), 3) == a and key(pid(s, t, u, a, b), 4) == b) else 1

# A Taylor coefficient of (a b c)^15 times the kernel, and a majorant that bounds the omitted ones.
def taylor(s: Nat, t: Nat, u: Nat, a: Nat, b: Nat, c: Nat, i: Nat, j: Nat, k: Nat) -> Real:
    return sum(Y3(pid(s, t, u, a, b), i, j, n) * cellpow(c, 2 * n + 15, k) for n in range(16)) if b < nr else 0

def majorant(s: Nat, t: Nat, u: Nat, a: Nat, b: Nat, c: Nat) -> Real:
    return sum(wide(pid(s, t, u, a, b), n) * widepow(c, 2 * n + 15) for n in range(16)) if b < nr else 0

def bend(b: Real, c: Real) -> Real:
    d = max(-c, abs(b) / 2) + 1e-6 * abs(c) + 1e-25
    return b * b / (4 * d) + c + d + 1e-25

# An upper bound for a quadratic on the cube.
def quad(c: Real, x: Real, y: Real, z: Real, xx: Real, yy: Real, zz: Real, xy: Real, xz: Real, yz: Real) -> Real:
    return c + bend(x, xx) + bend(y, yy) + bend(z, zz) + abs(xy) + abs(xz) + abs(yz)

def multiplier(x: Real, y: Real, z: Real, a: Real, b: Real, c: Real) -> Real:
    return -(x * a + y * b + z * c) / (a * a + b * b + c * c + 1e-30)

# The first ion has the class s, and the others the relative species t and u. The sides 01, 02 and 12 lie in the cells a, b and c.
# Each level halves the box along its first axis, and rotates the axes. C must not be positive where G is not negative.
def triangle(s: Nat, t: Nat, u: Nat, a: Nat, b: Nat, c: Nat) -> Nat:
    floor = margin * (mid(a) * mid(b) * mid(c)) ** 15
    big = majorant(s, t, u, a, b, c) + majorant((s + t) % nk, t, (t + u) % 2, a, c, b) + majorant((s + u) % nk, u, (t + u) % 2, b, c, a)
    order = order3 - sum(1 if big < floor * real(40) ** (order3 - 1 - d) else 0 for d in range(order3 - 3))
    error = big / real(40) ** order
    @table(order, order, order)
    def C0(i: Nat, j: Nat, k: Nat) -> Real:
        return (taylor(s, t, u, a, b, c, i, j, k) + taylor((s + t) % nk, t, (t + u) % 2, a, c, b, i, k, j)
            + taylor((s + u) % nk, u, (t + u) % 2, b, c, a, j,… (the rest is unrolled code or a table)
def cells(s: Nat, t: Nat, u: Nat, a: Nat, b: Nat, c: Nat) -> Nat:
    return 0 if (b < a or c < b or edge(a + 1) + edge(b + 1) <= edge(c) or edge(a + 1) <= dmin(s, t) or edge(b + 1) <= dmin(s, u) or edge(c + 1) <= dmin((s + t) % nk, (t + u) % 2)
        or (known(s, t, u, a, b) == 0 and known((s + t) % nk, t, (t + u) % 2, a, c) == 0 and known((s + u) % nk, u, (t + u) % 2, b, c) == 0 and triangle(s, t, u, a, b, c) == 0)) else 1

assert all(cells(s, t, u, p // nr, p % nr, c) == 0 for p in range(nr * nr) for c in range(nc) for s in range(nk) for t in range(2) for u in range(2))

# ---------- The upper bound: a lattice sum over cells of eight ions. skew is 1 for CsCl and 0 for NaCl.
upper = -0.88133650
skew = 1
reach = 200

def sqd(a: Nat, b: Nat) -> Nat:
    return (a - b + (b - a)) * (a - b + (b - a))

@table((3 + 8 * skew) * (2 * reach + 1) ** 2 + 1)
def coulomb(n: Nat) -> Real:
    return 0 if n == 0 else sqrt((1 + 2 * real(skew)) / n)

def site(a: Nat, b: Nat, c: Nat) -> Real:
    return coulomb(sqd(a, 2 * reach + 1) + sqd(b, 2 * reach + 1) + sqd(c, 2 * reach + 1) + skew * (sqd(a, b) + sqd(a, c) + sqd(b, c)))

def row(a: Nat, b: Nat, k: Nat) -> Real:
    return 2 * site(a, b, 2 * k + 1) - site(a, b, 2 * k) - site(a, b, 2 * k + 2)

def plane(a: Nat, j: Nat, k: Nat) -> Real:
    return 2 * row(a, 2 * j + 1, k) - row(a, 2 * j, k) - row(a, 2 * j + 2, k)

assert skew <= 1 and 60 <= reach and 1 + abs(mis) <= sqrt((2 + 2 * real(skew)) / (1 + 2 * real(skew)))
assert show(sum(2 * plane(2 * i + 1, j, k) - plane(2 * i, j, k) - plane(2 * i + 2, j, k)
    for i in range(2 * reach + 1) for j in range(2 * reach + 1) for k in range(2 * reach + 1))) + 22200 / real(reach) ** 4 < 16 * upper
```

The certificate's arrays, by value or by size: step: 3 × 3 × 1346; rad = [0.5, 0.5]; near = [1.0, 1.0]; weight = [[1.0, 1.0, 1.0, 1.0], [1.0, 1.0, 0.0, 0.0]]; star: 1 × 2 × 18; zmax = [0.7255859375]; starlp: 1 × 2 × 13 × 17; starsos = [[[4, 4, 4, 4, 4, 4, 4, 0, 1, 4, 4, 4, 4], [4, 4, 4, 4, 4, 4, 4, 2, 3, 4, 4, 4, 4]]]; expo: 72 × 6; famsize = [462, 210, 210, 210, 56, 35, 20, 35, 20, 10, 4, 1]; fambasis: 12 × 462 × 6; famrank: 4 × 12; famstart: 4 × 12; famdata: 925989; ideal: 4 × 73; node: 13 × 13 × 2; harm: 4 × 13 × 12 × 13 × 7; orbit: 466; hashed: 27144; edge: 49; vloc: 1 × 2 × 37 × 16 × 62 × 4; gloc: 9 × 1 × 37 × 24 × 7; profile: 9 × 24; pedge: 995; pcell: 995 × 2; key: 2664 × 5; pid: 1 × 2 × 2 × 37 × 37; sizes = [1, 37, 48, 62, 1346, 1217, 2664, 994, 2, 4, 466, 72, 12, 27144, 10, 29, 9, 256]; reals = [2.375, 1.2900390625, 2.0346222888158324e-09, 0.0002, 1.0000000000000001e-11, 1e-06, 0.0].

The calls to `show` printed:

```text
[0.8834854502526799484961936 +/- 3.26e-27]
[0.8834854502526799484961936 +/- 3.26e-27]
[-14.10139818454556060104154 +/- 2.57e-24]
```

## Proof

Comments that start with `-->` or `/->` are Lean's own output: what is new in the first goal and its hypotheses before the next tactic, apart from very long entries. In them, … is a subterm that hasn't changed since that goal or hypothesis was last shown.

```lean
/-! ## Legendre polynomials, and averages over the directions in space -/
noncomputable section
open Finset MeasureTheory
open scoped RealInnerProductSpace ComplexConjugate

def Leg : ℕ → ℝ → ℝ
  | 0, _ => 1
  | 1, z => z
  | l + 2, z => ((2 * l + 3) * z * Leg (l + 1) z - (l + 1) * Leg l z) / (l + 2)

@[fun_prop] lemma Leg_cont : ∀ l, Continuous (Leg l)
  | 0 => continuous_const
  | 1 => continuous_id
  | l + 2 => by
    have := Leg_cont l; have := Leg_cont (l + 1)
    change Continuous fun z => ((2 * l + 3) * z * Leg (l + 1) z - (l + 1) * Leg l z) / (l + 2)
    fun_prop

lemma Leg_one : ∀ l, Leg l 1 = 1
  | 0 => rfl
  | 1 => rfl
  | l + 2 => by rw [Leg, Leg_one l, Leg_one (l + 1)]; field_simp; ring

lemma Leg_neg (z : ℝ) : ∀ l, Leg l (-z) = (-1) ^ l * Leg l z
  | 0 => by simp [Leg]
  | 1 => by simp [Leg]
  | l + 2 => by rw [Leg, Leg, Leg_neg z l, Leg_neg z (l + 1)]; /-> ⊢ ((2 * ↑l + 3) * -z * ((-1) ^ (l + 1) * Leg (l + 1) z) - (↑l + 1) * ((-1) ^ l * Leg l z)) / (↑l + 2) = (-1) ^ (l + 2) * (((2 * ↑l + 3) * z * Leg (l + 1) z - (↑l + 1) * Leg l z) / (↑l + 2)) -/ ring

def pole : Space := EuclideanSpace.single 2 1
lemma norm_pole : ‖pole‖ = 1 := by simp [pole]
lemma inner3 (u v : Space) : ⟪u, v⟫ = u 0 * v 0 + u 1 * v 1 + u 2 * v 2 := by
  simp [PiLp.inner_apply, Fin.sum_univ_three, mul_comm]
lemma inner_pole (u : Space) : ⟪u, pole⟫ = u 2 := by simp [inner3, pole]
lemma unit3 {u : Space} (h : ‖u‖ = 1) : u 0 * u 0 + u 1 * u 1 + u 2 * u 2 = 1 := by
  rw [← inner3, real_inner_self_eq_norm_mul_norm, h, one_mul]

open Classical in
def dir (x : Space) : Space := if x = 0 then pole else ‖x‖⁻¹ • x
lemma norm_dir (x : Space) : ‖dir x‖ = 1 := by
  unfold dir; split_ifs with h
  --> h : x = 0  ⊢ ‖pole‖ = 1
  · exact norm_pole
  --> h : ¬x = 0  ⊢ ‖‖x‖⁻¹ • x‖ = 1
  · simp [norm_smul, h]
lemma smul_dir (x : Space) : ‖x‖ • dir x = x := by
  unfold dir; /-> ⊢ (‖x‖ • if x = 0 then pole else ‖x‖⁻¹ • x) = x -/ split_ifs with h <;> simp [h]
lemma inner_dir (u x : Space) : ⟪u, x⟫ = ‖x‖ * ⟪u, dir x⟫ := by
  rw [← real_inner_smul_right, smul_dir]

/-- The uniform distribution on the unit ball. -/
def unif : Measure Space := ProbabilityTheory.cond volume (Metric.ball 0 1)
instance : IsProbabilityMeasure unif :=
  ProbabilityTheory.cond_isProbabilityMeasure_of_finite (Metric.measure_ball_pos _ _ one_pos).ne'
    measure_ball_lt_top.ne

/-- The uniform distribution of directions. -/
def sph : Measure Space := unif.map dir
lemma meas_dir : Measurable dir :=
  Measurable.ite (measurableSet_singleton 0) measurable_const (by fun_prop)
instance : IsProbabilityMeasure sph := Measure.isProbabilityMeasure_map meas_dir.aemeasurable
lemma sph_unit : ∀ᵐ u ∂sph, ‖u‖ = 1 :=
  (ae_map_iff meas_dir.aemeasurable (measurableSet_eq_fun (by fun_prop) (by fun_prop))).2
    (ae_of_all _ norm_dir)

section
variable {E : Type} [NormedAddCommGroup E] [NormedSpace ℝ E]
lemma sph_congr {F G : Space → E} (h : ∀ u, ‖u‖ = 1 → F u = G u) : ∫ u, F u ∂sph = ∫ u, G u ∂sph :=
  integral_congr_ae (sph_unit.mono h)

omit [NormedSpace ℝ E] in
lemma sph_int {F : Space → E} (h : Continuous F) : Integrable F sph := by
  obtain ⟨C, hC⟩ := (isCompact_sphere (0 : Space) 1).exists_bound_of_continuousOn h.continuousOn
  --> C : ℝ;  hC : ∀ x ∈ Metric.sphere 0 1, ‖F x‖ ≤ C
  exact Integrable.of_bound h.aestronglyMeasurable C (sph_unit.mono fun u hu => hC u (by simpa))

lemma sph_inv (g : Space ≃ₗᵢ[ℝ] Space) {F : Space → E} (h : Continuous F) :
    ∫ u, F (g u) ∂sph = ∫ u, F u ∂sph := by
  unfold sph
  --> ⊢ ∫ (u : Space), F (g u) ∂Measure.map dir unif = ∫ (u : Space), F u ∂Measure.map dir unif
  rw [integral_map meas_dir.aemeasurable h.aestronglyMeasurable,
    integral_map meas_dir.aemeasurable (by fun_prop : Continuous fun u => F (g u)).aestronglyMeasurable]
  --> ⊢ ∫ (x : Space), F (g (dir x)) ∂unif = ∫ (x : Space), F (dir x) ∂unif
  simp only [unif, ProbabilityTheory.cond, integral_smul_measure]
  --> ⊢ (volume (Metric.ball 0 1))⁻¹.toReal • ∫ (x : Space) in Metric.ball 0 1, F (g (dir x)) ∂volume = (volume (Metric.ball 0 1))⁻¹.toReal • ∫ (x : Space) in Metric.ball 0 1, F (dir x) ∂volume
  congr 1
  --> ⊢ ∫ (x : Space) in Metric.ball 0 1, F (g (dir x)) ∂volume = ∫ (x : Space) in Metric.ball 0 1, F (dir x) ∂volume
  rw [← g.measurePreserving.setIntegral_preimage_emb g.toHomeomorph.measurableEmbedding (fun x => F (dir x))]
  --> ⊢ … = ∫ (x : Space) in ⇑g ⁻¹' Metric.ball 0 1, F (dir (g x)) ∂volume
  rw [show g ⁻¹' Metric.ball 0 1 = Metric.ball 0 1 by ext; /-> x✝ : Space  ⊢ x✝ ∈ ⇑g ⁻¹' Metric.ball 0 1 ↔ x✝ ∈ Metric.ball 0 1 -/ simp]
  --> ⊢ … = ∫ (x : Space) in Metric.ball 0 1, F (dir (g x)) ∂volume
  refine integral_congr_ae (ae_restrict_of_ae ((Measure.ae_ne volume 0).mono fun x hx => ?_))
  --> x : Space;  hx : x ≠ 0  ⊢ (fun x => F (g (dir x))) x = (fun x => F (dir (g x))) x
  simp [dir, hx]
end

lemma exists_rot {x y : Space} (hx : ‖x‖ = 1) (hy : ‖y‖ = 1) : ∃ g : Space ≃ₗᵢ[ℝ] Space, g x = y :=
  ⟨_, Submodule.reflection_sub (hx.trans hy.symm)⟩

def cw (u : Space) : ℂ := u 0 + u 1 * Complex.I
@[fun_prop] lemma cw_cont : Continuous cw := by unfold cw; fun_prop
@[simp] lemma cw_re (u) : (cw u).re = u 0 := by simp [cw]
@[simp] lemma cw_im (u) : (cw u).im = u 1 := by simp [cw]

lemma exists_turn (z : ℂ) (hz : ‖z‖ = 1) :
    ∃ g : Space ≃ₗᵢ[ℝ] Space, ∀ u, g u 2 = u 2 ∧ cw (g u) = z * cw u := by
  have h : z.re * z.re + z.im * z.im = 1 := by
    rw [← Complex.normSq_apply, Complex.normSq_eq_norm_sq, hz, one_pow]
  let f : Space →ₗ[ℝ] Space :=
    { toFun := fun u => !₂[z.re * u 0 - z.im * u 1, z.re * u 1 + z.im * u 0, u 2]
      map_add' := fun u v => by ext i; /-> u v : Space;  i : Fin 3  ⊢ !₂[z.re * (u + v).ofLp 0 - z.im * (u + v).ofLp 1, z.re * (u + v).ofLp 1 + z.im * (u + v).ofLp 0, (u + v).ofLp 2].ofLp i = (!₂[z.re * u.ofLp 0 - z.im * u.ofLp 1, z.re * u.ofLp 1 + z.im * u.ofLp 0, u.ofLp 2] + !₂[z.re * v.ofLp 0 - z.im * v.ofLp 1, z.re * v.ofLp 1 + z.im * v.ofLp 0, v.ofLp 2]).ofLp i -/ fin_cases i <;> simp <;> ring
      map_smul' := fun u v => by ext i; fin_cases i <;> simp <;> ring }
  refine ⟨(f.isometryOfInner fun u v => ?_).toLinearIsometryEquiv rfl, fun u => ⟨?_, ?_⟩⟩
  --> u v : Space  ⊢ ⟪f u, f v⟫ = ⟪u, v⟫
  · simp [inner3, f]; /-> ⊢ (z.re * u.ofLp 0 - z.im * u.ofLp 1) * (z.re * v.ofLp 0 - z.im * v.ofLp 1) + (z.re * u.ofLp 1 + z.im * u.ofLp 0) * (z.re * v.ofLp 1 + z.im * v.ofLp 0) = u.ofLp 0 * v.ofLp 0 + u.ofLp 1 * v.ofLp 1 -/ linear_combination (u 0 * v 0 + u 1 * v 1) * h
  --> u : Space  ⊢ (((f.isometryOfInner ⋯).toLinearIsometryEquiv ⋯) u).ofLp 2 = u.ofLp 2
  · simp [f]
  --> u : Space  ⊢ cw (((f.isometryOfInner ⋯).toLinearIsometryEquiv ⋯) u) = z * cw u
  · apply Complex.ext <;> simp [f]

lemma sph_turn {h : ℝ → ℝ} (hc : Continuous h) {m : ℕ} (hm : m ≠ 0) :
    ∫ u, (h (u 2) : ℂ) * cw u ^ m ∂sph = 0 := by
  obtain ⟨z, hz⟩ := IsAlgClosed.exists_pow_nat_eq (-1 : ℂ) (Nat.pos_of_ne_zero hm)
  --> z : ℂ;  hz : z ^ m = -1
  obtain ⟨g, hg⟩ := exists_turn z (by
    --> ⊢ ‖z‖ = 1
    rw [← pow_eq_one_iff_of_nonneg (norm_nonneg z) hm, ← norm_pow, hz]; /-> ⊢ ‖-1‖ = 1 -/ simp)
  --> g : Space ≃ₗᵢ[ℝ] Space;  hg : ∀ (u : Space), (g u).ofLp 2 = u.ofLp 2 ∧ cw (g u) = z * cw u
  have := sph_inv g (F := fun u => (h (u 2) : ℂ) * cw u ^ m) (by fun_prop)
  --> this : ∫ (u : Space), ↑(h ((g u).ofLp 2)) * cw (g u) ^ m ∂sph = ∫ (u : Space), ↑(h (u.ofLp 2)) * cw u ^ m ∂sph
  simp only [hg, mul_pow, hz, neg_mul, one_mul, mul_neg, integral_neg] at this
  --> this : -∫ (a : Space), ↑(h (a.ofLp 2)) * cw a ^ m ∂sph = ∫ (u : Space), ↑(h (u.ofLp 2)) * cw u ^ m ∂sph
  linear_combination -this / 2

lemma inner_cw (u y : Space) :
    (⟪u, y⟫ : ℂ) = conj (cw y) / 2 * cw u + cw y / 2 * conj (cw u) + y 2 * u 2 := by
  rw [inner3]; /-> ⊢ ↑(u.ofLp 0 * y.ofLp 0 + u.ofLp 1 * y.ofLp 1 + u.ofLp 2 * y.ofLp 2) = … -/ apply Complex.ext <;> simp <;> ring
lemma cw_conj {u : Space} (h : ‖u‖ = 1) : cw u * conj (cw u) = 1 - (u 2 : ℂ) ^ 2 := by
  have := unit3 h
  --> this : u.ofLp 0 * u.ofLp 0 + u.ofLp 1 * u.ofLp 1 + u.ofLp 2 * u.ofLp 2 = 1
  apply Complex.ext <;> simp [sq] <;> linarith

/-- `F` is orthogonal to the polynomials of degree at most `D`. -/
def Orth (D : ℕ) (F : Space → ℝ) : Prop := Continuous F ∧
  ∀ a b c, a + b + c ≤ D → ∫ u, (F u : ℂ) * (cw u ^ a * conj (cw u) ^ b * (u 2 : ℂ) ^ c) ∂sph = 0

lemma Orth.mul_inner {D F} (h : Orth (D + 1) F) (y : Space) : Orth D fun u => F u * ⟪u, y⟫ := by
  have := h.1
  --> this : Continuous F
  refine ⟨by fun_prop, fun a b c hd => ?_⟩
  --> a b c : ℕ;  hd : a + b + c ≤ D
  --> ⊢ ∫ (u : Space), ↑((fun u => F u * ⟪u, y⟫) u) * (cw u ^ a * (starRingEnd ℂ) (cw u) ^ b * ↑(u.ofLp 2) ^ c) ∂sph = 0
  have e : conj (cw y) / 2 * 0 + cw y / 2 * 0 + y 2 * 0 = (0 : ℂ) := by simp
  nth_rw 1 [← h.2 (a + 1) b c (by omega), ← h.2 a (b + 1) c (by omega), ← h.2 a b (c + 1) (by omega)] at e
  --> e : (starRingEnd ℂ) (cw y) / 2 * ∫ (u : Space), ↑(F u) * (cw u ^ (a + 1) * (starRingEnd ℂ) (cw u) ^ b * ↑(u.ofLp 2) ^ c) ∂sph + cw y / 2 * ∫ (u : Space), ↑(F u) * (cw u ^ a * (starRingEnd ℂ) (cw u) ^ (b + 1) * ↑(u.ofLp 2) ^ c) ∂sph + ↑(y.ofLp 2) * ∫ (u : Space), ↑(F u) * (cw u ^ a * (starRingEnd ℂ) (cw u) ^ b * ↑(u.ofLp 2) ^ (c + 1)) ∂sph = 0
  simp only [← integral_const_mul] at e
  --> e : ∫ (a_1 : Space), (starRingEnd ℂ) (cw y) / 2 * (↑(F a_1) * (cw a_1 ^ (a + 1) * (starRingEnd ℂ) (cw a_1) ^ b * ↑(a_1.ofLp 2) ^ c)) ∂sph + ∫ (a_1 : Space), cw y / 2 * (↑(F a_1) * (cw a_1 ^ a * (starRingEnd ℂ) (cw a_1) ^ (b + 1) * ↑(a_1.ofLp 2) ^ c)) ∂sph + ∫ (a_1 : Space), ↑(y.ofLp 2) * (↑(F a_1) * (cw a_1 ^ a * (starRingEnd ℂ) (cw a_1) ^ b * ↑(a_1.ofLp 2) ^ (c + 1))) ∂sph = 0
  rw [← e, ← integral_add, ← integral_add]
  --> ⊢ … = ∫ (a_1 : Space), (starRingEnd ℂ) (cw y) / 2 * (↑(F a_1) * (cw a_1 ^ (a + 1) * (starRingEnd ℂ) (cw a_1) ^ b * ↑(a_1.ofLp 2) ^ c)) + cw y / 2 * (↑(F a_1) * (cw a_1 ^ a * (starRingEnd ℂ) (cw a_1) ^ (b + 1) * ↑(a_1.ofLp 2) ^ c)) + ↑(y.ofLp 2) * (↑(F a_1) * (cw a_1 ^ a * (starRingEnd ℂ) (cw a_1) ^ b * ↑(a_1.ofLp 2) ^ (c + 1))) ∂sph
  · refine sph_congr fun u _ => ?_
    --> u : Space;  x✝ : ‖u‖ = 1
    --> ⊢ … = (starRingEnd ℂ) (cw y) / 2 * (↑(F u) * (cw u ^ (a + 1) * (starRingEnd ℂ) (cw u) ^ b * ↑(u.ofLp 2) ^ c)) + cw y / 2 * (↑(F u) * (cw u ^ a * (starRingEnd ℂ) (cw u) ^ (b + 1) * ↑(u.ofLp 2) ^ c)) + ↑(y.ofLp 2) * (↑(F u) * (cw u ^ a * (starRingEnd ℂ) (cw u) ^ b * ↑(u.ofLp 2) ^ (c + 1)))
    push_cast; rw [inner_cw]; /-> ⊢ ↑(F u) * ((starRingEnd ℂ) (cw y) / 2 * cw u + cw y / 2 * (starRingEnd ℂ) (cw u) + ↑(y.ofLp 2) * ↑(u.ofLp 2)) * … = … -/ ring
  --> ⊢ Integrable (fun a_1 => (starRingEnd ℂ) (cw y) / 2 * (↑(F a_1) * (cw a_1 ^ (a + 1) * (starRingEnd ℂ) (cw a_1) ^ b * ↑(a_1.ofLp 2) ^ c)) + cw y / 2 * (↑(F a_1) * (cw a_1 ^ a * (starRingEnd ℂ) (cw a_1) ^ (b + 1) * ↑(a_1.ofLp 2) ^ c))) sph
  all_goals exact sph_int (by fun_prop)

lemma Orth.mul_Leg {F} (y : Space) : ∀ l D, Orth (D + l) F → Orth D fun u => F u * Leg l ⟪u, y⟫
  | 0, D, h => by simpa [Leg] using h
  | 1, D, h => h.mul_inner y
  | l + 2, D, h => by
    --> ⊢ Orth D fun u => F u * Leg (l + 2) ⟪u, y⟫
    have h1 := (Orth.mul_Leg y (l + 1) (D + 1) ⟨h.1, fun a b c _ => h.2 a b c (by omega)⟩).mul_inner y
    --> h1 : Orth D fun u => F u * Leg (l + 1) ⟪u, y⟫ * ⟪u, y⟫
    have h0 := Orth.mul_Leg y l D ⟨h.1, fun a b c _ => h.2 a b c (by omega)⟩
    --> h0 : Orth D fun u => F u * Leg l ⟪u, y⟫
    have := h.1
    --> this : Continuous F
    refine ⟨by fun_prop, fun a b c hd => ?_⟩
    --> a b c : ℕ;  hd : a + b + c ≤ D
    --> ⊢ ∫ (u : Space), ↑((fun u => F u * Leg (l + 2) ⟪u, y⟫) u) * (cw u ^ a * (starRingEnd ℂ) (cw u) ^ b * ↑(u.ofLp 2) ^ c) ∂sph = 0
    have e : (2 * l + 3) / (l + 2) * 0 - (l + 1) / (l + 2) * 0 = (0 : ℂ) := by simp
    nth_rw 1 [← h1.2 a b c hd, ← h0.2 a b c hd] at e
    --> e : (2 * ↑l + 3) / (↑l + 2) * ∫ (u : Space), ↑((fun u => F u * Leg (l + 1) ⟪u, y⟫ * ⟪u, y⟫) u) * (cw u ^ a * (starRingEnd ℂ) (cw u) ^ b * ↑(u.ofLp 2) ^ c) ∂sph - (↑l + 1) / (↑l + 2) * ∫ (u : Space), ↑((fun u => F u * Leg l ⟪u, y⟫) u) * (cw u ^ a * (starRingEnd ℂ) (cw u) ^ b * ↑(u.ofLp 2) ^ c) ∂sph = 0
    simp only [← integral_const_mul] at e
    --> e : ∫ (a_1 : Space), (2 * ↑l + 3) / (↑l + 2) * (↑(F a_1 * Leg (l + 1) ⟪a_1, y⟫ * ⟪a_1, y⟫) * (cw a_1 ^ a * (starRingEnd ℂ) (cw a_1) ^ b * ↑(a_1.ofLp 2) ^ c)) ∂sph - ∫ (a_1 : Space), (↑l + 1) / (↑l + 2) * (↑(F a_1 * Leg l ⟪a_1, y⟫) * (cw a_1 ^ a * (starRingEnd ℂ) (cw a_1) ^ b * ↑(a_1.ofLp 2) ^ c)) ∂sph = 0
    rw [← e, ← integral_sub]
    --> ⊢ … = ∫ (a_1 : Space), (2 * ↑l + 3) / (↑l + 2) * (↑(F a_1 * Leg (l + 1) ⟪a_1, y⟫ * ⟪a_1, y⟫) * (cw a_1 ^ a * (starRingEnd ℂ) (cw a_1) ^ b * ↑(a_1.ofLp 2) ^ c)) - (↑l + 1) / (↑l + 2) * (↑(F a_1 * Leg l ⟪a_1, y⟫) * (cw a_1 ^ a * (starRingEnd ℂ) (cw a_1) ^ b * ↑(a_1.ofLp 2) ^ c)) ∂sph
    · refine sph_congr fun u _ => ?_
      --> u : Space;  x✝ : ‖u‖ = 1
      --> ⊢ … = (2 * ↑l + 3) / (↑l + 2) * (↑(F u * Leg (l + 1) ⟪u, y⟫ * ⟪u, y⟫) * (cw u ^ a * (starRingEnd ℂ) (cw u) ^ b * ↑(u.ofLp 2) ^ c)) - (↑l + 1) / (↑l + 2) * (↑(F u * Leg l ⟪u, y⟫) * (cw u ^ a * (starRingEnd ℂ) (cw u) ^ b * ↑(u.ofLp 2) ^ c))
      simp only [Leg]; push_cast; /-> ⊢ ↑(F u) * (((2 * ↑l + 3) * ↑⟪u, y⟫ * ↑(Leg (l + 1) ⟪u, y⟫) - (↑l + 1) * ↑(Leg l ⟪u, y⟫)) / (↑l + 2)) * … = (2 * ↑l + 3) / (↑l + 2) * (↑(F u) * ↑(Leg (l + 1) ⟪u, y⟫) * ↑⟪u, y⟫ * …) - (↑l + 1) / (↑l + 2) * (↑(F u) * ↑(Leg l ⟪u, y⟫) * …) -/ ring
    --> ⊢ Integrable (fun a_1 => (2 * ↑l + 3) / (↑l + 2) * (↑(F a_1 * Leg (l + 1) ⟪a_1, y⟫ * ⟪a_1, y⟫) * (cw a_1 ^ a * (starRingEnd ℂ) (cw a_1) ^ b * ↑(a_1.ofLp 2) ^ c))) sph
    all_goals exact sph_int (by fun_prop)

lemma orth_zonal {D} {g : ℝ → ℝ} (hg : Continuous g) (h : ∀ k ≤ D, ∫ u, g (u 2) * u 2 ^ k ∂sph = 0) :
    Orth D fun u => g (u 2) := by
  have h1 : ∀ b c, 2 * b + c ≤ D → ∫ u, g (u 2) * (1 - u 2 ^ 2) ^ b * u 2 ^ c ∂sph = 0 := by
    intro b
    --> b : ℕ
    --> ⊢ ∀ (c : ℕ), 2 * b + c ≤ D → ∫ (u : Space), g (u.ofLp 2) * (1 - u.ofLp 2 ^ 2) ^ b * u.ofLp 2 ^ c ∂sph = 0
    induction b with
    --> ⊢ ∀ (c : ℕ), 2 * 0 + c ≤ D → ∫ (u : Space), g (u.ofLp 2) * (1 - u.ofLp 2 ^ 2) ^ 0 * u.ofLp 2 ^ c ∂sph = 0
    | zero => intro c hc; /-> c : ℕ;  hc : 2 * 0 + c ≤ D -/ simpa using h c (by omega)
    | succ b ih =>
      --> ih : ∀ (c : ℕ), 2 * b + c ≤ D → ∫ (u : Space), g (u.ofLp 2) * (1 - u.ofLp 2 ^ 2) ^ b * u.ofLp 2 ^ c ∂sph = 0
      --> ⊢ ∀ (c : ℕ), 2 * (b + 1) + c ≤ D → ∫ (u : Space), g (u.ofLp 2) * (1 - u.ofLp 2 ^ 2) ^ (b + 1) * u.ofLp 2 ^ c ∂sph = 0
      intro c hc
      --> c : ℕ;  hc : 2 * (b + 1) + c ≤ D
      have e := sub_eq_zero.2 ((ih c (by omega)).trans (ih (c + 2) (by omega)).symm)
      --> e : ∫ (u : Space), g (u.ofLp 2) * (1 - u.ofLp 2 ^ 2) ^ b * u.ofLp 2 ^ c ∂sph - ∫ (u : Space), g (u.ofLp 2) * (1 - u.ofLp 2 ^ 2) ^ b * u.ofLp 2 ^ (c + 2) ∂sph = 0
      rw [← e, ← integral_sub]
      --> ⊢ … = ∫ (a : Space), g (a.ofLp 2) * (1 - a.ofLp 2 ^ 2) ^ b * a.ofLp 2 ^ c - g (a.ofLp 2) * (1 - a.ofLp 2 ^ 2) ^ b * a.ofLp 2 ^ (c + 2) ∂sph
      · exact sph_congr fun u _ => by ring
      --> ⊢ Integrable (fun u => g (u.ofLp 2) * (1 - u.ofLp 2 ^ 2) ^ b * u.ofLp 2 ^ c) sph
      all_goals exact sph_int (by fun_prop)
  refine ⟨by fun_prop, fun a b c hd => ?_⟩
  --> a b c : ℕ;  hd : a + b + c ≤ D
  --> ⊢ ∫ (u : Space), ↑((fun u => g (u.ofLp 2)) u) * (cw u ^ a * (starRingEnd ℂ) (cw u) ^ b * ↑(u.ofLp 2) ^ c) ∂sph = 0
  wlog hab : b ≤ a generalizing a b
  --> this : ∀ (a b : ℕ), a + b + c ≤ D → b ≤ a → ∫ (u : Space), ↑((fun u => g (u.ofLp 2)) u) * (cw u ^ a * (starRingEnd ℂ) (cw u) ^ b * ↑(u.ofLp 2) ^ c) ∂sph = 0
  --> hab : ¬b ≤ a
  · have := congrArg conj (this b a (by omega) (by omega))
    --> this : (starRingEnd ℂ) (∫ (u : Space), ↑((fun u => g (u.ofLp 2)) u) * (cw u ^ b * (starRingEnd ℂ) (cw u) ^ a * ↑(u.ofLp 2) ^ c) ∂sph) = (starRingEnd ℂ) 0
    rw [← integral_conj, map_zero] at this
    --> this : ∫ (x : Space), (starRingEnd ℂ) (↑((fun u => g (u.ofLp 2)) x) * (cw x ^ b * (starRingEnd ℂ) (cw x) ^ a * ↑(x.ofLp 2) ^ c)) ∂sph = 0
    rw [← this]; /-> ⊢ … = ∫ (x : Space), (starRingEnd ℂ) (↑((fun u => g (u.ofLp 2)) x) * (cw x ^ b * (starRingEnd ℂ) (cw x) ^ a * ↑(x.ofLp 2) ^ c)) ∂sph -/ exact sph_congr fun u _ => by simp [mul_comm]
  --> hab : b ≤ a
  obtain ⟨m, rfl⟩ := Nat.exists_eq_add_of_le hab
  --> m : ℕ;  hd : b + m + b + c ≤ D;  hab : b ≤ b + m
  --> ⊢ ∫ (u : Space), ↑((fun u => g (u.ofLp 2)) u) * (cw u ^ (b + m) * (starRingEnd ℂ) (cw u) ^ b * ↑(u.ofLp 2) ^ c) ∂sph = 0
  trans ∫ u, ((g (u 2) * (1 - u 2 ^ 2) ^ b * u 2 ^ c : ℝ) : ℂ) * cw u ^ m ∂sph
  --> ⊢ … = ∫ (u : Space), ↑(g (u.ofLp 2) * (1 - u.ofLp 2 ^ 2) ^ b * u.ofLp 2 ^ c) * cw u ^ m ∂sph
  · refine sph_congr fun u hu => ?_
    --> u : Space;  hu : ‖u‖ = 1
    --> ⊢ ↑((fun u => g (u.ofLp 2)) u) * (cw u ^ (b + m) * (starRingEnd ℂ) (cw u) ^ b * ↑(u.ofLp 2) ^ c) = ↑(g (u.ofLp 2) * (1 - u.ofLp 2 ^ 2) ^ b * u.ofLp 2 ^ c) * cw u ^ m
    push_cast; rw [← cw_conj hu]; /-> ⊢ ↑(g (u.ofLp 2)) * … = ↑(g (u.ofLp 2)) * (cw u * (starRingEnd ℂ) (cw u)) ^ b * ↑(u.ofLp 2) ^ c * cw u ^ m -/ ring
  --> ⊢ ∫ (u : Space), ↑(g (u.ofLp 2) * (1 - u.ofLp 2 ^ 2) ^ b * u.ofLp 2 ^ c) * cw u ^ m ∂sph = 0
  by_cases hm : m = 0
  --> hm : m = 0
  · simp only [hm, pow_zero, mul_one, integral_complex_ofReal, h1 b c (by omega), Complex.ofReal_zero]
  --> hm : ¬m = 0
  · exact sph_turn (h := fun t => g t * (1 - t ^ 2) ^ b * t ^ c) (by fun_prop) hm

lemma sph_cross {g : ℝ → ℝ} (hg : Continuous g) {l l' : ℕ}
    (h : ∀ k ≤ l + l', ∫ u, g (u 2) * u 2 ^ k ∂sph = 0) {x : Space} (hx : ‖x‖ = 1) (y z : Space) :
    ∫ u, g ⟪u, x⟫ * Leg l ⟪u, y⟫ * Leg l' ⟪u, z⟫ ∂sph = 0 := by
  obtain ⟨r, rfl⟩ := exists_rot norm_pole hx
  --> r : Space ≃ₗᵢ[ℝ] Space;  hx : ‖r pole‖ = 1
  --> ⊢ ∫ (u : Space), g ⟪u, r pole⟫ * Leg l ⟪u, y⟫ * Leg l' ⟪u, z⟫ ∂sph = 0
  obtain ⟨y, rfl⟩ := r.surjective y
  --> ⊢ ∫ (u : Space), g ⟪u, r pole⟫ * Leg l ⟪u, r y⟫ * Leg l' ⟪u, z⟫ ∂sph = 0
  obtain ⟨z, rfl⟩ := r.surjective z
  --> ⊢ ∫ (u : Space), g ⟪u, r pole⟫ * Leg l ⟪u, r y⟫ * Leg l' ⟪u, r z⟫ ∂sph = 0
  rw [← sph_inv r (by fun_prop)]
  --> ⊢ ∫ (u : Space), g ⟪r u, r pole⟫ * Leg l ⟪r u, r y⟫ * Leg l' ⟪r u, r z⟫ ∂sph = 0
  simp only [LinearIsometryEquiv.inner_map_map, inner_pole]
  --> ⊢ ∫ (u : Space), g (u.ofLp 2) * Leg l ⟪u, y⟫ * Leg l' ⟪u, z⟫ ∂sph = 0
  have := (Orth.mul_Leg z l' 0 (Orth.mul_Leg y l _ (orth_zonal hg fun k hk => h k (by omega)))).2 0 0 0 le_rfl
  --> this : ∫ (u : Space), ↑((fun u => g (u.ofLp 2) * Leg l ⟪u, y⟫ * Leg l' ⟪u, z⟫) u) * (cw u ^ 0 * (starRingEnd ℂ) (cw u) ^ 0 * ↑(u.ofLp 2) ^ 0) ∂sph = 0
  simpa only [pow_zero, mul_one, integral_complex_ofReal, Complex.ofReal_eq_zero] using this

/-- `Cheb m w n` is the real part of the `m`th power of a complex number with real part `w` and squared norm `n`. -/
def Cheb : ℕ → ℝ → ℝ → ℝ
  | 0, _, _ => 1
  | 1, w, _ => w
  | m + 2, w, n => 2 * w * Cheb (m + 1) w n - n * Cheb m w n

lemma Cheb_re (z : ℂ) : ∀ m, Cheb m z.re (Complex.normSq z) = (z ^ m).re
  | 0 => by simp [Cheb]
  | 1 => by simp [Cheb]
  | m + 2 => by
    --> ⊢ Cheb (m + 2) z.re (Complex.normSq z) = (z ^ (m + 2)).re
    rw [Cheb, Cheb_re z m, Cheb_re z (m + 1)]
    --> ⊢ 2 * z.re * (z ^ (m + 1)).re - Complex.normSq z * (z ^ m).re = (z ^ (m + 2)).re
    simp only [pow_succ, Complex.mul_re, Complex.mul_im, Complex.normSq_apply]; /-> ⊢ 2 * z.re * ((z ^ m).re * z.re - (z ^ m).im * z.im) - (z.re * z.re + z.im * z.im) * (z ^ m).re = ((z ^ m).re * z.re - (z ^ m).im * z.im) * z.re - ((z ^ m).re * z.im + (z ^ m).im * z.re) * z.im -/ ring

lemma Cheb_cw {u y : Space} (hu : ‖u‖ = 1) (hy : ‖y‖ = 1) (m : ℕ) :
    Cheb m (⟪u, y⟫ - u 2 * y 2) ((1 - u 2 ^ 2) * (1 - y 2 ^ 2)) = (cw u ^ m * conj (cw y ^ m)).re := by
  rw [map_pow, ← mul_pow, ← Cheb_re]
  --> ⊢ … = Cheb m (cw u * (starRingEnd ℂ) (cw y)).re (Complex.normSq (cw u * (starRingEnd ℂ) (cw y)))
  congr 1
  --> ⊢ ⟪u, y⟫ - u.ofLp 2 * y.ofLp 2 = (cw u * (starRingEnd ℂ) (cw y)).re
  · simp [inner3]
  --> ⊢ (1 - u.ofLp 2 ^ 2) * (1 - y.ofLp 2 ^ 2) = Complex.normSq (cw u * (starRingEnd ℂ) (cw y))
  · rw [map_mul, Complex.normSq_conj]; simp only [Complex.normSq_apply, cw_re, cw_im]
    --> ⊢ … = (u.ofLp 0 * u.ofLp 0 + u.ofLp 1 * u.ofLp 1) * (y.ofLp 0 * y.ofLp 0 + y.ofLp 1 * y.ofLp 1)
    congr 1 <;> linarith [unit3 hu, unit3 hy]

lemma sph_zonal {g : ℝ → ℝ} (hg : Continuous g) {x : Space} (hx : ‖x‖ = 1) :
    ∫ u, g ⟪u, x⟫ ∂sph = ∫ u, g (u 2) ∂sph := by
  obtain ⟨r, rfl⟩ := exists_rot norm_pole hx
  --> r : Space ≃ₗᵢ[ℝ] Space;  hx : ‖r pole‖ = 1
  --> ⊢ ∫ (u : Space), g ⟪u, r pole⟫ ∂sph = ∫ (u : Space), g (u.ofLp 2) ∂sph
  rw [← sph_inv r (by fun_prop)]
  --> ⊢ ∫ (u : Space), g ⟪r u, r pole⟫ ∂sph = ∫ (u : Space), g (u.ofLp 2) ∂sph
  simp only [LinearIsometryEquiv.inner_map_map, inner_pole]

open Polynomial in
lemma sph_mixed (k : ℕ) (i : Fin 3) (hi : i ≠ 2) :
    (2 * k + 1) * ∫ u, u i ^ 2 * u 2 ^ (2 * k) ∂sph = ∫ u, u 2 ^ (2 * (k + 1)) ∂sph := by
  set M := ∫ u, u 2 ^ (2 * (k + 1)) ∂sph with hM
  --> ⊢ (2 * ↑k + 1) * ∫ (u : Space), u.ofLp i ^ 2 * u.ofLp 2 ^ (2 * k) ∂sph = M
  have e : ∑ j ∈ range (2 * (k + 1) + 1),
      C ((∫ u, u i ^ j * u 2 ^ (2 * (k + 1) - j) ∂sph) * (2 * (k + 1)).choose j) * X ^ j =
      C M * expand ℝ 2 ((X + 1) ^ (k + 1)) := by
    refine Polynomial.funext fun s => ?_
    --> s : ℝ  ⊢ eval s (∑ j ∈ range (2 * (k + 1) + 1), …) = eval s (C M * (expand ℝ 2) ((X + 1) ^ (k + 1)))
    let x : Space := EuclideanSpace.single i s + pole
    have hx (u : Space) : ⟪u, x⟫ = s * u i + u 2 := by
      simp [x, inner_add_right, inner_pole, EuclideanSpace.inner_single_right]
    have hn : s ^ 2 + 1 = ‖x‖ ^ 2 := by
      rw [← real_inner_self_eq_norm_sq, hx]; /-> ⊢ s ^ 2 + 1 = s * x.ofLp i + x.ofLp 2 -/ simp [x, pole, hi, hi.symm, sq]
    simp only [eval_finsetSum, eval_mul, eval_C, eval_pow, eval_X, expand_eval, eval_add, eval_one]
    --> ⊢ ∑ x ∈ range (2 * (k + 1) + 1), (∫ (u : Space), u.ofLp i ^ x * u.ofLp 2 ^ (2 * (k + 1) - x) ∂sph) * ↑((2 * (k + 1)).choose x) * s ^ x = M * (s ^ 2 + 1) ^ (k + 1)
    rw [hn, ← pow_mul, hM, ← sph_zonal (g := fun t => t ^ (2 * (k + 1))) (by fun_prop) (norm_dir x)]
    --> ⊢ … = (∫ (u : Space), ⟪u, dir x⟫ ^ (2 * (k + 1)) ∂sph) * ‖x‖ ^ (2 * (k + 1))
    simp only [← integral_mul_const]
    --> ⊢ ∑ x ∈ range (2 * (k + 1) + 1), ∫ (a : Space), a.ofLp i ^ x * a.ofLp 2 ^ (2 * (k + 1) - x) * ↑((2 * (k + 1)).choose x) * s ^ x ∂sph = ∫ (a : Space), ⟪a, dir x⟫ ^ (2 * (k + 1)) * ‖x‖ ^ (2 * (k + 1)) ∂sph
    rw [← integral_finsetSum _ fun _ _ => sph_int (by fun_prop)]
    --> ⊢ ∫ (a : Space), ∑ i_1 ∈ range (2 * (k + 1) + 1), a.ofLp i ^ i_1 * a.ofLp 2 ^ (2 * (k + 1) - i_1) * ↑((2 * (k + 1)).choose i_1) * s ^ i_1 ∂sph = …
    refine sph_congr fun u _ => ?_
    --> u : Space;  x✝ : ‖u‖ = 1
    --> ⊢ ∑ i_1 ∈ range (2 * (k + 1) + 1), u.ofLp i ^ i_1 * u.ofLp 2 ^ (2 * (k + 1) - i_1) * ↑((2 * (k + 1)).choose i_1) * s ^ i_1 = ⟪u, dir x⟫ ^ (2 * (k + 1)) * ‖x‖ ^ (2 * (k + 1))
    rw [← mul_pow, mul_comm _ ‖x‖, ← inner_dir, hx, add_pow]
    --> ⊢ … = ∑ m ∈ range (2 * (k + 1) + 1), (s * u.ofLp i) ^ m * u.ofLp 2 ^ (2 * (k + 1) - m) * ↑((2 * (k + 1)).choose m)
    exact sum_congr rfl fun _ _ => by ring
  have e2 := congrArg (coeff · 2) e
  --> e2 : (∑ j ∈ range (2 * (k + 1) + 1), C ((∫ (u : Space), u.ofLp i ^ j * u.ofLp 2 ^ (2 * (k + 1) - j) ∂sph) * ↑((2 * (k + 1)).choose j)) * X ^ j).coeff 2 = (C M * (expand ℝ 2) ((X + 1) ^ (k + 1))).coeff 2
  simp only [finsetSum_coeff, coeff_C_mul_X_pow, sum_ite_eq, mem_range] at e2
  --> e2 : (if 2 < 2 * (k + 1) + 1 then (∫ (u : Space), u.ofLp i ^ 2 * u.ofLp 2 ^ (2 * (k + 1) - 2) ∂sph) * ↑((2 * (k + 1)).choose 2) else 0) = …
  rw [if_pos (by omega), coeff_C_mul, coeff_expand two_pos, if_pos dvd_rfl, coeff_X_add_one_pow,
    Nat.cast_choose_two, show 2 * (k + 1) - 2 = 2 * k by omega] at e2
  --> e2 : (∫ (u : Space), u.ofLp i ^ 2 * u.ofLp 2 ^ (2 * k) ∂sph) * (↑(2 * (k + 1)) * (↑(2 * (k + 1)) - 1) / 2) = M * ↑((k + 1).choose (2 / 2))
  norm_num at e2
  --> e2 : … * (2 * (↑k + 1) * (2 * (↑k + 1) - 1) / 2) = M * (↑k + 1)
  apply mul_right_cancel₀ (b := (k + 1 : ℝ)) (by positivity)
  --> ⊢ ((2 * ↑k + 1) * ∫ (u : Space), u.ofLp i ^ 2 * u.ofLp 2 ^ (2 * k) ∂sph) * (↑k + 1) = M * (↑k + 1)
  linear_combination e2

lemma sph_moment (k : ℕ) : ∫ u, u 2 ^ k ∂sph = (∫ t in (-1 : ℝ)..1, t ^ k) / 2 := by
  obtain ⟨k, rfl | rfl⟩ := Nat.even_or_odd' k
  --> ⊢ ∫ (u : Space), u.ofLp 2 ^ (2 * k) ∂sph = (∫ (t : ℝ) in -1..1, t ^ (2 * k)) / 2
  · have : (2 * k + 1) * ∫ u, u 2 ^ (2 * k) ∂sph = 1 := by
      induction k with
      --> ⊢ (2 * ↑0 + 1) * ∫ (u : Space), u.ofLp 2 ^ (2 * 0) ∂sph = 1
      | zero => simp
      | succ k ih =>
        --> ih : (2 * ↑k + 1) * ∫ (u : Space), u.ofLp 2 ^ (2 * k) ∂sph = 1
        --> ⊢ (2 * ↑(k + 1) + 1) * ∫ (u : Space), u.ofLp 2 ^ (2 * (k + 1)) ∂sph = 1
        have e : ∫ u, u 0 ^ 2 * u 2 ^ (2 * k) ∂sph + ∫ u, u 1 ^ 2 * u 2 ^ (2 * k) ∂sph +
            ∫ u, u 2 ^ (2 * (k + 1)) ∂sph = ∫ u, u 2 ^ (2 * k) ∂sph := by
          rw [← integral_add, ← integral_add]
          --> ⊢ ∫ (a : Space), a.ofLp 0 ^ 2 * a.ofLp 2 ^ (2 * k) + a.ofLp 1 ^ 2 * a.ofLp 2 ^ (2 * k) + a.ofLp 2 ^ (2 * (k + 1)) ∂sph = …
          · exact sph_congr fun u hu => by linear_combination u 2 ^ (2 * k) * unit3 hu
          --> ⊢ Integrable (fun a => a.ofLp 0 ^ 2 * a.ofLp 2 ^ (2 * k) + a.ofLp 1 ^ 2 * a.ofLp 2 ^ (2 * k)) sph
          all_goals exact sph_int (by fun_prop)
        push_cast
        --> ⊢ (2 * (↑k + 1) + 1) * ∫ (u : Space), u.ofLp 2 ^ (2 * (k + 1)) ∂sph = 1
        linear_combination ih + (2 * k + 1) * e - sph_mixed k 0 (by decide) - sph_mixed k 1 (by decide)
    rw [integral_pow, Odd.neg_one_pow ⟨k, rfl⟩, one_pow]; push_cast; field_simp; /-> ⊢ (∫ (u : Space), u.ofLp 2 ^ (2 * k) ∂sph) * 2 * (2 * ↑k + 1) = 1 - -1 -/ linarith
  --> ⊢ ∫ (u : Space), u.ofLp 2 ^ (2 * k + 1) ∂sph = (∫ (t : ℝ) in -1..1, t ^ (2 * k + 1)) / 2
  · have := sph_inv (LinearIsometryEquiv.neg ℝ) (F := fun u => u 2 ^ (2 * k + 1)) (by fun_prop)
    --> this : ∫ (u : Space), ((LinearIsometryEquiv.neg ℝ) u).ofLp 2 ^ (2 * k + 1) ∂sph = ∫ (u : Space), u.ofLp 2 ^ (2 * k + 1) ∂sph
    simp only [LinearIsometryEquiv.coe_neg, PiLp.neg_apply, Odd.neg_pow ⟨k, rfl⟩, integral_neg] at this
    --> this : -∫ (a : Space), a.ofLp 2 ^ (2 * k + 1) ∂sph = ∫ (u : Space), u.ofLp 2 ^ (2 * k + 1) ∂sph
    rw [integral_pow, Even.neg_one_pow ⟨k + 1, by ring⟩]; simp; /-> ⊢ ∫ (u : Space), u.ofLp 2 ^ (2 * k + 1) ∂sph = 0 -/ linarith

/-- Archimedes' hat-box theorem. -/
lemma hatbox {g : ℝ → ℝ} (hg : Continuous g) : ∫ u, g (u 2) ∂sph = (∫ t in (-1 : ℝ)..1, g t) / 2 := by
  have hp (p : Polynomial ℝ) : ∫ u, p.eval (u 2) ∂sph = (∫ t in (-1 : ℝ)..1, p.eval t) / 2 := by
    induction p using Polynomial.induction_on' with
    | add p q hp hq =>
      --> q : Polynomial ℝ
      --> hp : ∫ (u : Space), Polynomial.eval (u.ofLp 2) p ∂sph = (∫ (t : ℝ) in -1..1, Polynomial.eval t p) / 2
      --> hq : ∫ (u : Space), Polynomial.eval (u.ofLp 2) q ∂sph = (∫ (t : ℝ) in -1..1, Polynomial.eval t q) / 2
      --> ⊢ ∫ (u : Space), Polynomial.eval (u.ofLp 2) (p + q) ∂sph = (∫ (t : ℝ) in -1..1, Polynomial.eval t (p + q)) / 2
      simp only [Polynomial.eval_add]
      --> ⊢ ∫ (u : Space), Polynomial.eval (u.ofLp 2) p + Polynomial.eval (u.ofLp 2) q ∂sph = (∫ (t : ℝ) in -1..1, Polynomial.eval t p + Polynomial.eval t q) / 2
      rw [integral_add (sph_int (by fun_prop)) (sph_int (by fun_prop)), hp, hq,
        intervalIntegral.integral_add (p.continuous.intervalIntegrable _ _) (q.continuous.intervalIntegrable _ _), add_div]
    | monomial k a =>
      --> k : ℕ;  a : ℝ
      --> ⊢ ∫ (u : Space), Polynomial.eval (u.ofLp 2) ((Polynomial.monomial k) a) ∂sph = (∫ (t : ℝ) in -1..1, Polynomial.eval t ((Polynomial.monomial k) a)) / 2
      simp only [Polynomial.eval_monomial, integral_const_mul, intervalIntegral.integral_const_mul, sph_moment, mul_div_assoc]
  refine eq_of_forall_dist_le fun e he => ?_
  --> e : ℝ;  he : e > 0  ⊢ dist (∫ (u : Space), g (u.ofLp 2) ∂sph) ((∫ (t : ℝ) in -1..1, g t) / 2) ≤ e
  obtain ⟨p, h⟩ := exists_polynomial_near_of_continuousOn (-1) 1 g hg.continuousOn (e / 2) (by positivity)
  --> p : Polynomial ℝ;  h : ∀ x ∈ Set.Icc (-1) 1, |Polynomial.eval x p - g x| < e / 2
  have h1 := norm_integral_le_of_norm_le_const (μ := sph) (f := fun u => p.eval (u 2) - g (u 2)) (C := e / 2)
    (sph_unit.mono fun u hu => (h _ (abs_le.1 (hu ▸ PiLp.norm_apply_le u 2))).le)
  --> h1 : ‖∫ (x : Space), Polynomial.eval (x.ofLp 2) p - g (x.ofLp 2) ∂sph‖ ≤ e / 2 * sph.real Set.univ
  have h2 := intervalIntegral.norm_integral_le_of_norm_le_const (a := -1) (b := 1) (f := fun t => p.eval t - g t)
    (C := e / 2) fun t ht => (h t (by rw [Set.uIoc_of_le (by norm_num)] at ht; exact ⟨ht.1.le, ht.2⟩)).le
  --> h2 : ‖∫ (x : ℝ) in -1..1, Polynomial.eval x p - g x‖ ≤ e / 2 * |1 - -1|
  rw [integral_sub (sph_int (by fun_prop)) (sph_int (by fun_prop)), hp] at h1
  --> h1 : ‖(∫ (t : ℝ) in -1..1, Polynomial.eval t p) / 2 - ∫ (a : Space), g (a.ofLp 2) ∂sph‖ ≤ e / 2 * sph.real Set.univ
  rw [intervalIntegral.integral_sub (p.continuous.intervalIntegrable _ _) (hg.intervalIntegrable _ _)] at h2
  --> h2 : ‖(∫ (x : ℝ) in -1..1, Polynomial.eval x p) - ∫ (x : ℝ) in -1..1, g x‖ ≤ e / 2 * |1 - -1|
  norm_num [abs_le] at h1 h2
  --> h1 : ∫ (a : Space), g (a.ofLp 2) ∂sph ≤ … + e / 2 ∧ (∫ (t : ℝ) in -1..1, Polynomial.eval t p) / 2 ≤ e / 2 + ∫ (a : Space), g (a.ofLp 2) ∂sph
  --> h2 : ∫ (x : ℝ) in -1..1, g x ≤ … + e ∧ ∫ (x : ℝ) in -1..1, Polynomial.eval x p ≤ e + ∫ (x : ℝ) in -1..1, g x
  rw [Real.dist_eq, abs_le]; /-> ⊢ -e ≤ ∫ (u : Space), g (u.ofLp 2) ∂sph - (∫ (t : ℝ) in -1..1, g t) / 2 ∧ ∫ (u : Space), g (u.ofLp 2) ∂sph - (∫ (t : ℝ) in -1..1, g t) / 2 ≤ e -/ constructor <;> linarith
end

/-! ## The addition theorem and the Funk-Hecke formula, for degrees below 16 -/
noncomputable section
open Finset MeasureTheory
open scoped RealInnerProductSpace ComplexConjugate

lemma Leg_0 (z : ℝ) : Leg 0 z = 1 := rfl
lemma Cheb_0 (w n : ℝ) : Cheb 0 w n = 1 := rfl
lemma Leg_1 (z : ℝ) : Leg 1 z = z := rfl
lemma Cheb_1 (w n : ℝ) : Cheb 1 w n = w := rfl
lemma Leg_2 (z : ℝ) : Leg 2 z = 3*z^2/2 - 1/2 := by
  rw [Leg, Leg_1, Leg_0]; push_cast; /-> ⊢ ((2 * 0 + 3) * z * z - (0 + 1) * 1) / (0 + 2) = 3 * z ^ 2 / 2 - 1 / 2 -/ ring
lemma Cheb_2 (w n : ℝ) : Cheb 2 w n = -n + 2*w^2 := by
  rw [Cheb, Cheb_1, Cheb_0]; /-> ⊢ 2 * w * w - n * 1 = -n + 2 * w ^ 2 -/ ring
lemma Leg_3 (z : ℝ) : Leg 3 z = 5*z^3/2 - 3*z/2 := by
  rw [Leg, Leg_2, Leg_1]; push_cast; /-> ⊢ ((2 * 1 + 3) * z * (3 * z ^ 2 / 2 - 1 / 2) - (1 + 1) * z) / (1 + 2) = 5 * z ^ 3 / 2 - 3 * z / 2 -/ ring
lemma Cheb_3 (w n : ℝ) : Cheb 3 w n = -3*n*w + 4*w^3 := by
  rw [Cheb, Cheb_2, Cheb_1]; /-> ⊢ 2 * w * (-n + 2 * w ^ 2) - n * w = -3 * n * w + 4 * w ^ 3 -/ ring
lemma Leg_4 (z : ℝ) : Leg 4 z = 35*z^4/8 - 15*z^2/4 + 3/8 := by
  rw [Leg, Leg_3, Leg_2]; push_cast; /-> ⊢ ((2 * 2 + 3) * z * (5 * z ^ 3 / 2 - 3 * z / 2) - (2 + 1) * (3 * z ^ 2 / 2 - 1 / 2)) / (2 + 2) = … -/ ring
lemma Cheb_4 (w n : ℝ) : Cheb 4 w n = n^2 - 8*n*w^2 + 8*w^4 := by
  rw [Cheb, Cheb_3, Cheb_2]; /-> ⊢ 2 * w * (-3 * n * w + 4 * w ^ 3) - n * (-n + 2 * w ^ 2) = n ^ 2 - 8 * n * w ^ 2 + 8 * w ^ 4 -/ ring
lemma Leg_5 (z : ℝ) : Leg 5 z = 63*z^5/8 - 35*z^3/4 + 15*z/8 := by
  rw [Leg, Leg_4, Leg_3]; push_cast; /-> ⊢ ((2 * 3 + 3) * z * (35 * z ^ 4 / 8 - 15 * z ^ 2 / 4 + 3 / 8) - (3 + 1) * (5 * z ^ 3 / 2 - 3 * z / 2)) / (3 + 2) = … -/ ring
lemma Cheb_5 (w n : ℝ) : Cheb 5 w n = 5*n^2*w - 20*n*w^3 + 16*w^5 := by
  rw [Cheb, Cheb_4, Cheb_3]; /-> ⊢ 2 * w * (n ^ 2 - 8 * n * w ^ 2 + 8 * w ^ 4) - n * (-3 * n * w + 4 * w ^ 3) = … -/ ring
lemma Leg_6 (z : ℝ) : Leg 6 z = 231*z^6/16 - 315*z^4/16 + 105*z^2/16 - 5/16 := by
  rw [Leg, Leg_5, Leg_4]; push_cast; /-> ⊢ ((2 * 4 + 3) * z * (63 * z ^ 5 / 8 - 35 * z ^ 3 / 4 + 15 * z / 8) - (4 + 1) * (35 * z ^ 4 / 8 - 15 * z ^ 2 / 4 + 3 / 8)) / (4 + 2) = … -/ ring
lemma Cheb_6 (w n : ℝ) : Cheb 6 w n = -n^3 + 18*n^2*w^2 - 48*n*w^4 + 32*w^6 := by
  rw [Cheb, Cheb_5, Cheb_4]; /-> ⊢ 2 * w * (5 * n ^ 2 * w - 20 * n * w ^ 3 + 16 * w ^ 5) - n * (n ^ 2 - 8 * n * w ^ 2 + 8 * w ^ 4) = … -/ ring
lemma Leg_7 (z : ℝ) : Leg 7 z = 429*z^7/16 - 693*z^5/16 + 315*z^3/16 - 35*z/16 := by
  rw [Leg, Leg_6, Leg_5]; push_cast; /-> ⊢ ((2 * 5 + 3) * z * (231 * z ^ 6 / 16 - 315 * z ^ 4 / 16 + 105 * z ^ 2 / 16 - 5 / 16) - (5 + 1) * (63 * z ^ 5 / 8 - 35 * z ^ 3 / 4 + 15 * z / 8)) / (5 + 2) = … -/ ring
lemma Cheb_7 (w n : ℝ) : Cheb 7 w n = -7*n^3*w + 56*n^2*w^3 - 112*n*w^5 + 64*w^7 := by
  rw [Cheb, Cheb_6, Cheb_5]; /-> ⊢ 2 * w * (-n ^ 3 + 18 * n ^ 2 * w ^ 2 - 48 * n * w ^ 4 + 32 * w ^ 6) - n * (5 * n ^ 2 * w - 20 * n * w ^ 3 + 16 * w ^ 5) = … -/ ring
lemma Leg_8 (z : ℝ) : Leg 8 z = 6435*z^8/128 - 3003*z^6/32 + 3465*z^4/64 - 315*z^2/32 + 35/128 := by
  rw [Leg, Leg_7, Leg_6]; push_cast; ring
lemma Cheb_8 (w n : ℝ) : Cheb 8 w n = n^4 - 32*n^3*w^2 + 160*n^2*w^4 - 256*n*w^6 + 128*w^8 := by
  rw [Cheb, Cheb_7, Cheb_6]; ring
lemma Leg_9 (z : ℝ) : Leg 9 z = 12155*z^9/128 - 6435*z^7/32 + 9009*z^5/64 - 1155*z^3/32 + 315*z/128 := by
  rw [Leg, Leg_8, Leg_7]; push_cast; /-> ⊢ ((2 * 7 + 3) * z * (6435 * z ^ 8 / 128 - 3003 * z ^ 6 / 32 + 3465 * z ^ 4 / 64 - 315 * z ^ 2 / 32 + 35 / 128) - (7 + 1) * (429 * z ^ 7 / 16 - 693 * z ^ 5 / 16 + 315 * z ^ 3 / 16 - 35 * z / 16)) / (7 + 2) = … -/ ring
lemma Cheb_9 (w n : ℝ) : Cheb 9 w n = 9*n^4*w - 120*n^3*w^3 + 432*n^2*w^5 - 576*n*w^7 + 256*w^9 := by
  rw [Cheb, Cheb_8, Cheb_7]; /-> ⊢ 2 * w * (n ^ 4 - 32 * n ^ 3 * w ^ 2 + 160 * n ^ 2 * w ^ 4 - 256 * n * w ^ 6 + 128 * w ^ 8) - n * (-7 * n ^ 3 * w + 56 * n ^ 2 * w ^ 3 - 112 * n * w ^ 5 + 64 * w ^ 7) = … -/ ring
lemma Leg_10 (z : ℝ) : Leg 10 z = 46189*z^10/256 - 109395*z^8/256 + 45045*z^6/128 - 15015*z^4/128 + 3465*z^2/256 - 63/256 := by
  rw [Leg, Leg_9, Leg_8]; push_cast; /-> ⊢ ((2 * 8 + 3) * z * (12155 * z ^ 9 / 128 - 6435 * z ^ 7 / 32 + 9009 * z ^ 5 / 64 - 1155 * z ^ 3 / 32 + 315 * z / 128) - (8 + 1) * (6435 * z ^ 8 / 128 - 3003 * z ^ 6 / 32 + 3465 * z ^ 4 / 64 - 315 * z ^ 2 / 32 + 35 / 128)) / (8 + 2) = … -/ ring
lemma Cheb_10 (w n : ℝ) : Cheb 10 w n = -n^5 + 50*n^4*w^2 - 400*n^3*w^4 + 1120*n^2*w^6 - 1280*n*w^8 + 512*w^10 := by
  rw [Cheb, Cheb_9, Cheb_8]; ring
lemma Leg_11 (z : ℝ) : Leg 11 z = 88179*z^11/256 - 230945*z^9/256 + 109395*z^7/128 - 45045*z^5/128 + 15015*z^3/256 - 693*z/256 := by
  rw [Leg, Leg_10, Leg_9]; push_cast; /-> ⊢ ((2 * 9 + 3) * z * (46189 * z ^ 10 / 256 - 109395 * z ^ 8 / 256 + 45045 * z ^ 6 / 128 - 15015 * z ^ 4 / 128 + 3465 * z ^ 2 / 256 - 63 / 256) - (9 + 1) * (12155 * z ^ 9 / 128 - 6435 * z ^ 7 / 32 + 9009 * z ^ 5 / 64 - 1155 * z ^ 3 / 32 + 315 * z / 128)) / (9 + 2) = … -/ ring
lemma Cheb_11 (w n : ℝ) : Cheb 11 w n = -11*n^5*w + 220*n^4*w^3 - 1232*n^3*w^5 + 2816*n^2*w^7 - 2816*n*w^9 + 1024*w^11 := by
  rw [Cheb, Cheb_10, Cheb_9]; ring
lemma Leg_12 (z : ℝ) : Leg 12 z = 676039*z^12/1024 - 969969*z^10/512 + 2078505*z^8/1024 - 255255*z^6/256 + 225225*z^4/1024 - 9009*z^2/512 + 231/1024 := by
  rw [Leg, Leg_11, Leg_10]; push_cast; ring
lemma Cheb_12 (w n : ℝ) : Cheb 12 w n = n^6 - 72*n^5*w^2 + 840*n^4*w^4 - 3584*n^3*w^6 + 6912*n^2*w^8 - 6144*n*w^10 + 2048*w^12 := by
  rw [Cheb, Cheb_11, Cheb_10]; ring
lemma Leg_13 (z : ℝ) : Leg 13 z = 1300075*z^13/1024 - 2028117*z^11/512 + 4849845*z^9/1024 - 692835*z^7/256 + 765765*z^5/1024 - 45045*z^3/512 + 3003*z/1024 := by
  rw [Leg, Leg_12, Leg_11]; push_cast; /-> ⊢ ((2 * 11 + 3) * z * (676039 * z ^ 12 / 1024 - 969969 * z ^ 10 / 512 + 2078505 * z ^ 8 / 1024 - 255255 * z ^ 6 / 256 + 225225 * z ^ 4 / 1024 - 9009 * z ^ 2 / 512 + 231 / 1024) - (11 + 1) * (88179 * z ^ 11 / 256 - 230945 * z ^ 9 / 256 + 109395 * z ^ 7 / 128 - 45045 * z ^ 5 / 128 + 15015 * z ^ 3 / 256 - 693 * z / 256)) / (11 + 2) = … -/ ring
lemma Cheb_13 (w n : ℝ) : Cheb 13 w n = 13*n^6*w - 364*n^5*w^3 + 2912*n^4*w^5 - 9984*n^3*w^7 + 16640*n^2*w^9 - 13312*n*w^11 + 4096*w^13 := by
  rw [Cheb, Cheb_12, Cheb_11]; ring
lemma Leg_14 (z : ℝ) : Leg 14 z = 5014575*z^14/2048 - 16900975*z^12/2048 + 22309287*z^10/2048 - 14549535*z^8/2048 + 4849845*z^6/2048 - 765765*z^4/2048 + 45045*z^2/2048 - 429/2048 := by
  rw [Leg, Leg_13, Leg_12]; push_cast; /-> ⊢ ((2 * 12 + 3) * z * (1300075 * z ^ 13 / 1024 - 2028117 * z ^ 11 / 512 + 4849845 * z ^ 9 / 1024 - 692835 * z ^ 7 / 256 + 765765 * z ^ 5 / 1024 - 45045 * z ^ 3 / 512 + 3003 * z / 1024) - (12 + 1) * (676039 * z ^ 12 / 1024 - 969969 * z ^ 10 / 512 + 2078505 * z ^ 8 / 1024 - 255255 * z ^ 6 / 256 + 225225 * z ^ 4 / 1024 - 9009 * z ^ 2 / 512 + 231 / 1024)) / (12 + 2) = … -/ ring
lemma Cheb_14 (w n : ℝ) : Cheb 14 w n = -n^7 + 98*n^6*w^2 - 1568*n^5*w^4 + 9408*n^4*w^6 - 26880*n^3*w^8 + 39424*n^2*w^10 - 28672*n*w^12 + 8192*w^14 := by
  rw [Cheb, Cheb_13, Cheb_12]; ring
lemma Leg_15 (z : ℝ) : Leg 15 z = 9694845*z^15/2048 - 35102025*z^13/2048 + 50702925*z^11/2048 - 37182145*z^9/2048 + 14549535*z^7/2048 - 2909907*z^5/2048 + 255255*z^3/2048 - 6435*z/2048 := by
  rw [Leg, Leg_14, Leg_13]; push_cast; /-> ⊢ ((2 * 13 + 3) * z * (5014575 * z ^ 14 / 2048 - 16900975 * z ^ 12 / 2048 + 22309287 * z ^ 10 / 2048 - 14549535 * z ^ 8 / 2048 + 4849845 * z ^ 6 / 2048 - 765765 * z ^ 4 / 2048 + 45045 * z ^ 2 / 2048 - 429 / 2048) - (13 + 1) * (1300075 * z ^ 13 / 1024 - 2028117 * z ^ 11 / 512 + 4849845 * z ^ 9 / 1024 - 692835 * z ^ 7 / 256 + 765765 * z ^ 5 / 1024 - 45045 * z ^ 3 / 512 + 3003 * z / 1024)) / (13 + 2) = … -/ ring
lemma Cheb_15 (w n : ℝ) : Cheb 15 w n = -15*n^7*w + 560*n^6*w^3 - 6048*n^5*w^5 + 28800*n^4*w^7 - 70400*n^3*w^9 + 92160*n^2*w^11 - 61440*n*w^13 + 16384*w^15 := by
  rw [Cheb, Cheb_14, Cheb_13]; ring

/-- The integral of `ψ (u 2) * F (u 2) (⟪u, y⟫ - u 2 * y 2)` vanishes for every `ψ`. -/
def Null (y : Space) (F : ℝ → ℝ → ℝ) : Prop := Continuous (fun u : Space => F (u 2) (⟪u, y⟫ - u 2 * y 2)) ∧
  ∀ ψ : ℝ → ℝ, Continuous ψ → ∫ u, ψ (u 2) * F (u 2) (⟪u, y⟫ - u 2 * y 2) ∂sph = 0
lemma Null.zero (y) : Null y fun _ _ => 0 := ⟨continuous_const, by simp⟩
lemma Null.step {y F} (h : Null y F) (hy : ‖y‖ = 1) (m : ℕ) (c : ℝ) (D : ℝ → ℝ) (hD : Continuous D := by fun_prop)
    (hm : m ≠ 0 := by norm_num) : Null y fun s w => F s w + c * D s * D (y 2) * Cheb m w ((1 - s ^ 2) * (1 - y 2 ^ 2)) := by
  have hc : Continuous fun u : Space => Cheb m (⟪u, y⟫ - u 2 * y 2) ((1 - u 2 ^ 2) * (1 - y 2 ^ 2)) := by
    clear hm
    induction m using Nat.twoStepInduction <;> simp only [Cheb] <;> fun_prop
  have h2 := (by fun_prop : Continuous fun u : Space => c * D (u 2) * D (y 2)).mul hc
  --> h2 : Continuous ((fun u => c * D (u.ofLp 2) * D (y.ofLp 2)) * fun u => Cheb m (⟪u, y⟫ - u.ofLp 2 * y.ofLp 2) ((1 - u.ofLp 2 ^ 2) * (1 - y.ofLp 2 ^ 2)))
  refine ⟨h.1.add h2, fun ψ hψ => ?_⟩
  --> ψ : ℝ → ℝ;  hψ : Continuous ψ
  --> ⊢ ∫ (u : Space), ψ (u.ofLp 2) * (fun s w => …) (u.ofLp 2) (⟪u, y⟫ - u.ofLp 2 * y.ofLp 2) ∂sph = 0
  have h3 : Continuous fun u : Space => ψ (u 2) := by fun_prop
  simp only [mul_add]
  --> ⊢ ∫ (u : Space), ψ (u.ofLp 2) * F (u.ofLp 2) (⟪u, y⟫ - u.ofLp 2 * y.ofLp 2) + ψ (u.ofLp 2) * (c * D (u.ofLp 2) * D (y.ofLp 2) * Cheb m (⟪u, y⟫ - u.ofLp 2 * y.ofLp 2) ((1 - u.ofLp 2 ^ 2) * (1 - y.ofLp 2 ^ 2))) ∂sph = 0
  rw [integral_add (sph_int (by exact h3.mul h.1)) (sph_int (by exact h3.mul h2)), h.2 ψ hψ, zero_add]
  --> ⊢ ∫ (a : Space), ψ (a.ofLp 2) * (c * D (a.ofLp 2) * D (y.ofLp 2) * Cheb m (⟪a, y⟫ - a.ofLp 2 * y.ofLp 2) ((1 - a.ofLp 2 ^ 2) * (1 - y.ofLp 2 ^ 2))) ∂sph = 0
  have e := congrArg (fun v => RCLike.re (v * conj (cw y ^ m)))
    (sph_turn (h := fun s => ψ s * c * D s * D (y 2)) (by fun_prop) hm)
  --> e : RCLike.re ((∫ (u : Space), ↑(ψ (u.ofLp 2) * c * D (u.ofLp 2) * D (y.ofLp 2)) * cw u ^ m ∂sph) * (starRingEnd ℂ) (cw y ^ m)) = RCLike.re (0 * (starRingEnd ℂ) (cw y ^ m))
  simp only [zero_mul, map_zero] at e
  --> e : RCLike.re ((∫ (u : Space), ↑(ψ (u.ofLp 2) * c * D (u.ofLp 2) * D (y.ofLp 2)) * cw u ^ m ∂sph) * (starRingEnd ℂ) (cw y ^ m)) = 0
  rw [← integral_mul_const, ← integral_re (sph_int (by fun_prop))] at e
  --> e : ∫ (x : Space), RCLike.re (↑(ψ (x.ofLp 2) * c * D (x.ofLp 2) * D (y.ofLp 2)) * cw x ^ m * (starRingEnd ℂ) (cw y ^ m)) ∂sph = 0
  rw [← e]
  --> ⊢ … = ∫ (x : Space), RCLike.re (↑(ψ (x.ofLp 2) * c * D (x.ofLp 2) * D (y.ofLp 2)) * cw x ^ m * (starRingEnd ℂ) (cw y ^ m)) ∂sph
  refine sph_congr fun u hu => ?_
  --> u : Space;  hu : ‖u‖ = 1
  --> ⊢ ψ (u.ofLp 2) * (c * D (u.ofLp 2) * D (y.ofLp 2) * Cheb m (⟪u, y⟫ - u.ofLp 2 * y.ofLp 2) ((1 - u.ofLp 2 ^ 2) * (1 - y.ofLp 2 ^ 2))) = RCLike.re (↑(ψ (u.ofLp 2) * c * D (u.ofLp 2) * D (y.ofLp 2)) * cw u ^ m * (starRingEnd ℂ) (cw y ^ m))
  rw [Cheb_cw hu hy, mul_assoc _ (cw u ^ m), RCLike.re_to_complex, Complex.re_ofReal_mul]; /-> ⊢ ψ (u.ofLp 2) * (c * D (u.ofLp 2) * D (y.ofLp 2) * (cw u ^ m * (starRingEnd ℂ) (cw y ^ m)).re) = ψ (u.ofLp 2) * c * D (u.ofLp 2) * D (y.ofLp 2) * (cw u ^ m * (starRingEnd ℂ) (cw y ^ m)).re -/ ring
lemma Null.congr {y F G} (h : Null y F) (e : ∀ s w, F s w = G s w) : Null y G := funext₂ e ▸ h
lemma addition_0 {y : Space} (_ : ‖y‖ = 1) : Null y fun s w => Leg 0 (s * y 2 + w) - Leg 0 s * Leg 0 (y 2) := by
  refine (Null.zero y).congr fun s w => ?_
  --> s w : ℝ  ⊢ 0 = Leg 0 (s * y.ofLp 2 + w) - Leg 0 s * Leg 0 (y.ofLp 2)
  simp only [Leg_0]; /-> ⊢ 0 = 1 - 1 * 1 -/ ring
lemma addition_1 {y : Space} (hy : ‖y‖ = 1) : Null y fun s w => Leg 1 (s * y 2 + w) - Leg 1 s * Leg 1 (y 2) := by
  refine ((Null.zero y).step hy 1 (1)
    (fun z => 1)).congr fun s w => ?_
  --> s w : ℝ  ⊢ 0 + 1 * 1 * 1 * Cheb 1 w ((1 - s ^ 2) * (1 - y.ofLp 2 ^ 2)) = …
  simp only [Leg_1, Cheb_1]; /-> ⊢ 0 + 1 * 1 * 1 * w = s * y.ofLp 2 + w - s * y.ofLp 2 -/ ring
lemma addition_2 {y : Space} (hy : ‖y‖ = 1) : Null y fun s w => Leg 2 (s * y 2 + w) - Leg 2 s * Leg 2 (y 2) := by
  refine (((Null.zero y).step hy 1 (3)
    (fun z => z)).step hy 2 (3/4)
    (fun z => 1)).congr fun s w => ?_
  --> s w : ℝ
  --> ⊢ 0 + 3 * s * y.ofLp 2 * Cheb 1 w ((1 - s ^ 2) * (1 - y.ofLp 2 ^ 2)) + 3 / 4 * 1 * 1 * Cheb 2 w ((1 - s ^ 2) * (1 - y.ofLp 2 ^ 2)) = …
  simp only [Leg_2, Cheb_1, Cheb_2]; /-> ⊢ 0 + 3 * s * y.ofLp 2 * w + 3 / 4 * 1 * 1 * (-((1 - s ^ 2) * (1 - y.ofLp 2 ^ 2)) + 2 * w ^ 2) = 3 * (s * y.ofLp 2 + w) ^ 2 / 2 - 1 / 2 - (3 * s ^ 2 / 2 - 1 / 2) * (3 * y.ofLp 2 ^ 2 / 2 - 1 / 2) -/ ring
lemma addition_3 {y : Space} (hy : ‖y‖ = 1) : Null y fun s w => Leg 3 (s * y 2 + w) - Leg 3 s * Leg 3 (y 2) := by
  refine ((((Null.zero y).step hy 1 (3/8)
    (fun z => 5*z^2 - 1)).step hy 2 (15/4)
    (fun z => z)).step hy 3 (5/8)
    (fun z => 1)).congr fun s w => ?_
  --> s w : ℝ
  --> ⊢ 0 + 3 / 8 * (5 * s ^ 2 - 1) * (5 * y.ofLp 2 ^ 2 - 1) * Cheb 1 w ((1 - s ^ 2) * (1 - y.ofLp 2 ^ 2)) + 15 / 4 * s * y.ofLp 2 * Cheb 2 w ((1 - s ^ 2) * (1 - y.ofLp 2 ^ 2)) + 5 / 8 * 1 * 1 * Cheb 3 w ((1 - s ^ 2) * (1 - y.ofLp 2 ^ 2)) = …
  simp only [Leg_3, Cheb_1, Cheb_2, Cheb_3]; /-> ⊢ 0 + … * w + 15 / 4 * s * y.ofLp 2 * (-((1 - s ^ 2) * (1 - y.ofLp 2 ^ 2)) + 2 * w ^ 2) + 5 / 8 * 1 * 1 * (-3 * ((1 - s ^ 2) * (1 - y.ofLp 2 ^ 2)) * w + 4 * w ^ 3) = 5 * (s * y.ofLp 2 + w) ^ 3 / 2 - 3 * (s * y.ofLp 2 + w) / 2 - (5 * s ^ 3 / 2 - 3 * s / 2) * (5 * y.ofLp 2 ^ 3 / 2 - 3 * y.ofLp 2 / 2) -/ ring
lemma addition_4 {y : Space} (hy : ‖y‖ = 1) : Null y fun s w => Leg 4 (s * y 2 + w) - Leg 4 s * Leg 4 (y 2) := by
  refine (((((Null.zero y).step hy 1 (5/8)
    (fun z => 7*z^3 - 3*z)).step hy 2 (5/16)
    (fun z => 7*z^2 - 1)).step hy 3 (35/8)
    (fun z => z)).step hy 4 (35/64)
    (fun z => 1)).congr fun s w => ?_
  --> s w : ℝ
  --> ⊢ 0 + 5 / 8 * (7 * s ^ 3 - 3 * s) * (7 * y.ofLp 2 ^ 3 - 3 * y.ofLp 2) * Cheb 1 w ((1 - s ^ 2) * (1 - y.ofLp 2 ^ 2)) + 5 / 16 * (7 * s ^ 2 - 1) * (7 * y.ofLp 2 ^ 2 - 1) * Cheb 2 w ((1 - s ^ 2) * (1 - y.ofLp 2 ^ 2)) + 35 / 8 * s * y.ofLp 2 * Cheb 3 w ((1 - s ^ 2) * (1 - y.ofLp 2 ^ 2)) + 35 / 64 * 1 * 1 * Cheb 4 w ((1 - s ^ 2) * (1 - y.ofLp 2 ^ 2)) = …
  simp only [Leg_4, Cheb_1, Cheb_2, Cheb_3, Cheb_4]; ring
lemma addition_5 {y : Space} (hy : ‖y‖ = 1) : Null y fun s w => Leg 5 (s * y 2 + w) - Leg 5 s * Leg 5 (y 2) := by
  refine ((((((Null.zero y).step hy 1 (15/64)
    (fun z => 21*z^4 - 14*z^2 + 1)).step hy 2 (105/16)
    (fun z => 3*z^3 - z)).step hy 3 (35/128)
    (fun z => 9*z^2 - 1)).step hy 4 (315/64)
    (fun z => z)).step hy 5 (63/128)
    (fun z => 1)).congr fun s w => ?_
  --> s w : ℝ  ⊢ (long)
  simp only [Leg_5, Cheb_1, Cheb_2, Cheb_3, Cheb_4, Cheb_5]; ring
lemma addition_6 {y : Space} (hy : ‖y‖ = 1) : Null y fun s w => Leg 6 (s * y 2 + w) - Leg 6 s * Leg 6 (y 2) := …  -- left out, as it's much like another proof
lemma addition_7 {y : Space} (hy : ‖y‖ = 1) : Null y fun s w => Leg 7 (s * y 2 + w) - Leg 7 s * Leg 7 (y 2) := by
  refine ((((((((Null.zero y).step hy 1 (7/1024)
    (fun z => 429*z^6 - 495*z^4 + 135*z^2 - 5)).step hy 2 (21/512)
    (fun z => 143*z^5 - 110*z^3 + 15*z)).step hy 3 (21/1024)
    (fun z => 143*z^4 - 66*z^2 + 3)).step hy 4 (231/256)
    (fun z => 13*z^3 - 3*z)).step hy 5 (231/1024)
    (fun z => 13*z^2 - 1)).step hy 6 (3003/512)
    (fun z => z)).step hy 7 (429/1024)
    (fun z => 1)).congr fun s w => ?_
  --> s w : ℝ  ⊢ (long)
  simp only [Leg_7, Cheb_1, Cheb_2, Cheb_3, Cheb_4, Cheb_5, Cheb_6, Cheb_7]; ring
lemma addition_8 {y : Space} (hy : ‖y‖ = 1) : Null y fun s w => Leg 8 (s * y 2 + w) - Leg 8 s * Leg 8 (y 2) := …  -- left out, as it's much like another proof
lemma addition_9 {y : Space} (hy : ‖y‖ = 1) : Null y fun s w => Leg 9 (s * y 2 + w) - Leg 9 s * Leg 9 (y 2) := …  -- left out, as it's much like another proof
lemma addition_10 {y : Space} (hy : ‖y‖ = 1) : Null y fun s w => Leg 10 (s * y 2 + w) - Leg 10 s * Leg 10 (y 2) := …  -- left out, as it's much like another proof
lemma addition_11 {y : Space} (hy : ‖y‖ = 1) : Null y fun s w => Leg 11 (s * y 2 + w) - Leg 11 s * Leg 11 (y 2) := …  -- left out, as it's much like another proof
lemma addition_12 {y : Space} (hy : ‖y‖ = 1) : Null y fun s w => Leg 12 (s * y 2 + w) - Leg 12 s * Leg 12 (y 2) := …  -- left out, as it's much like another proof
lemma addition_13 {y : Space} (hy : ‖y‖ = 1) : Null y fun s w => Leg 13 (s * y 2 + w) - Leg 13 s * Leg 13 (y 2) := …  -- left out, as it's much like another proof
lemma addition_14 {y : Space} (hy : ‖y‖ = 1) : Null y fun s w => Leg 14 (s * y 2 + w) - Leg 14 s * Leg 14 (y 2) := …  -- left out, as it's much like another proof
lemma addition_15 {y : Space} (hy : ‖y‖ = 1) : Null y fun s w => Leg 15 (s * y 2 + w) - Leg 15 s * Leg 15 (y 2) := …  -- left out, as it's much like another proof

theorem funk_hecke {l : ℕ} (hl : l < 16) {ψ : ℝ → ℝ} (hψ : Continuous ψ) {x y : Space} (hx : ‖x‖ = 1) (hy : ‖y‖ = 1) :
    ∫ u, ψ ⟪u, x⟫ * Leg l ⟪u, y⟫ ∂sph = (∫ t in (-1 : ℝ)..1, ψ t * Leg l t) / 2 * Leg l ⟪y, x⟫ := by
  obtain ⟨r, rfl⟩ := exists_rot norm_pole hx
  --> r : Space ≃ₗᵢ[ℝ] Space;  hx : ‖r pole‖ = 1
  --> ⊢ ∫ (u : Space), ψ ⟪u, r pole⟫ * Leg l ⟪u, y⟫ ∂sph = (∫ (t : ℝ) in -1..1, ψ t * Leg l t) / 2 * Leg l ⟪y, r pole⟫
  obtain ⟨y, rfl⟩ := r.surjective y
  --> hy : ‖r y‖ = 1  ⊢ ∫ (u : Space), ψ ⟪u, r pole⟫ * Leg l ⟪u, r y⟫ ∂sph = … * Leg l ⟪r y, r pole⟫
  rw [r.norm_map] at hy
  --> hy : ‖y‖ = 1
  rw [← sph_inv r (by fun_prop), ← hatbox (by fun_prop), ← integral_mul_const]
  --> ⊢ ∫ (u : Space), ψ ⟪r u, r pole⟫ * Leg l ⟪r u, r y⟫ ∂sph = ∫ (a : Space), ψ (a.ofLp 2) * Leg l (a.ofLp 2) * Leg l ⟪r y, r pole⟫ ∂sph
  simp only [LinearIsometryEquiv.inner_map_map, inner_pole]
  --> ⊢ ∫ (u : Space), ψ (u.ofLp 2) * Leg l ⟪u, y⟫ ∂sph = ∫ (a : Space), ψ (a.ofLp 2) * Leg l (a.ofLp 2) * Leg l (y.ofLp 2) ∂sph
  have h : Null y fun s w => Leg l (s * y 2 + w) - Leg l s * Leg l (y 2) := by
    interval_cases l
    --> hl : 0 < 16  ⊢ Null y fun s w => Leg 0 (s * y.ofLp 2 + w) - Leg 0 s * Leg 0 (y.ofLp 2)
    exacts [addition_0 hy, addition_1 hy, addition_2 hy, addition_3 hy, addition_4 hy, addition_5 hy, addition_6 hy, addition_7 hy, addition_8 hy, addition_9 hy, addition_10 hy, addition_11 hy, addition_12 hy, addition_13 hy, addition_14 hy, addition_15 hy]
  rw [← sub_eq_zero, ← h.2 ψ hψ, ← integral_sub (sph_int (by fun_prop)) (sph_int (by fun_prop))]
  --> ⊢ ∫ (a : Space), ψ (a.ofLp 2) * Leg l ⟪a, y⟫ - … ∂sph = ∫ (u : Space), ψ (u.ofLp 2) * (fun s w => Leg l (s * y.ofLp 2 + w) - Leg l s * Leg l (y.ofLp 2)) (u.ofLp 2) (⟪u, y⟫ - u.ofLp 2 * y.ofLp 2) ∂sph
  exact sph_congr fun u _ => by simp only [add_sub_cancel]; /-> u : Space;  x✝ : ‖u‖ = 1  ⊢ ψ (u.ofLp 2) * Leg l ⟪u, y⟫ - ψ (u.ofLp 2) * Leg l (u.ofLp 2) * Leg l (y.ofLp 2) = ψ (u.ofLp 2) * (Leg l ⟪u, y⟫ - Leg l (u.ofLp 2) * Leg l (y.ofLp 2)) -/ ring

def LegC (l k : ℕ) : ℚ := ((([[1], [0, 2], [-2, 0, 6], [0, -12, 0, 20], [6, 0, -60, 0, 70], [0, 60, 0, -280, 0, 252], [-20, 0, 420, 0, -1260… (a table of numbers)
lemma Leg_eq {l : ℕ} (hl : l < 16) (z : ℝ) : Leg l z = ∑ k ∈ range 16, (LegC l k : ℝ) * z ^ k := by
  simp only [sum_range_succ, range_zero, sum_empty]
  --> ⊢ Leg l z = 0 + ↑(LegC l 0) * z ^ 0 + ↑(LegC l 1) * z ^ 1 + ↑(LegC l 2) * z ^ 2 + ↑(LegC l 3) * z ^ 3 + ↑(LegC l 4) * z ^ 4 + ↑(LegC l 5) * z ^ 5 + ↑(LegC l 6) * z ^ 6 + ↑(LegC l 7) * z ^ 7 + ↑(LegC l 8) * z ^ 8 + ↑(LegC l 9) * z ^ 9 + ↑(LegC l 10) * z ^ 10 + ↑(LegC l 11) * z ^ 11 + ↑(LegC l 12) * z ^ 12 + ↑(LegC l 13) * z ^ 13 + ↑(LegC l 14) * z ^ 14 + ↑(LegC l 15) * z ^ 15
  interval_cases l <;> simp only [Leg_0, Leg_1, Leg_2, Leg_3, Leg_4, Leg_5, Leg_6, Leg_7, Leg_8, Leg_9, Leg_10, Leg_11, Leg_12, Leg_13, Leg_14, Leg_15] <;> simp [LegC] <;> ring

lemma int_pow (k : ℕ) : ∫ t in (-1 : ℝ)..1, t ^ k = ((1 - (-1) ^ (k + 1)) / (k + 1) : ℚ) := by simp
lemma int_Leg {l : ℕ} (hl : l < 16) {f : ℝ → ℝ} (hf : Continuous f) :
    ∫ t in (-1 : ℝ)..1, f t * Leg l t = ∑ k ∈ range 16, (LegC l k : ℝ) * ∫ t in (-1 : ℝ)..1, t ^ k * f t := by
  simp only [← intervalIntegral.integral_const_mul, Leg_eq hl, mul_sum]
  --> ⊢ ∫ (t : ℝ) in -1..1, ∑ i ∈ range 16, f t * (↑(LegC l i) * t ^ i) = ∑ x ∈ range 16, ∫ (x_1 : ℝ) in -1..1, ↑(LegC l x) * (x_1 ^ x * f x_1)
  rw [intervalIntegral.integral_finsetSum fun _ _ => Continuous.intervalIntegrable (by fun_prop) _ _]
  --> ⊢ ∑ i ∈ range 16, ∫ (x : ℝ) in -1..1, f x * (↑(LegC l i) * x ^ i) = …
  exact sum_congr rfl fun k _ => by congr 1; ext; /-> k : ℕ;  x✝¹ : k ∈ range 16;  x✝ : ℝ  ⊢ f x✝ * (↑(LegC l k) * x✝ ^ k) = ↑(LegC l k) * (x✝ ^ k * f x✝) -/ ring
lemma Leg_orth {l k : ℕ} (hl : l < 16) (hk : k < l) : ∫ t in (-1 : ℝ)..1, t ^ k * Leg l t = 0 := by
  rw [int_Leg hl (by fun_prop)]
  --> ⊢ ∑ k_1 ∈ range 16, ↑(LegC l k_1) * ∫ (t : ℝ) in -1..1, t ^ k_1 * t ^ k = 0
  simp only [← pow_add, int_pow, ← Rat.cast_mul, ← Rat.cast_sum, Rat.cast_eq_zero]
  --> ⊢ ∑ i ∈ range 16, LegC l i * ((1 - (-1) ^ (i + k + 1)) / (↑(i + k) + 1)) = 0
  revert k; revert l; /-> ⊢ ∀ {l : ℕ}, l < 16 → ∀ {k : ℕ}, k < l → … -/ decide +kernel
lemma Leg_norm {l k : ℕ} (hl : l < 16) (hk : k < 16) :
    ∫ t in (-1 : ℝ)..1, Leg k t * Leg l t = if k = l then 2 / (2 * (l : ℝ) + 1) else 0 := by
  trans ((if k = l then 2 / (2 * l + 1) else 0 : ℚ) : ℝ)
  --> ⊢ ∫ (t : ℝ) in -1..1, Leg k t * Leg l t = ↑(if k = l then 2 / (2 * ↑l + 1) else 0)
  · rw [int_Leg hl (by fun_prop)]
    --> ⊢ ∑ k_1 ∈ range 16, ↑(LegC l k_1) * ∫ (t : ℝ) in -1..1, t ^ k_1 * Leg k t = …
    simp only [int_Leg hk (continuous_pow _), ← pow_add, int_pow, ← Rat.cast_mul, ← Rat.cast_sum, Rat.cast_inj]
    --> ⊢ ∑ i ∈ range 16, LegC l i * ∑ i_1 ∈ range 16, LegC k i_1 * ((1 - (-1) ^ (i_1 + i + 1)) / (↑(i_1 + i) + 1)) = if k = l then 2 / (2 * ↑l + 1) else 0
    revert k; revert l; /-> ⊢ ∀ {l : ℕ}, l < 16 → ∀ {k : ℕ}, k < 16 → … -/ decide +kernel
  --> ⊢ ↑(if k = l then 2 / (2 * ↑l + 1) else 0) = if k = l then 2 / (2 * ↑l + 1) else 0
  · split_ifs <;> simp

lemma sph_Leg {l k : ℕ} (hl : l < 16) (hk : k < 16) {x y : Space} (hx : ‖x‖ = 1) (hy : ‖y‖ = 1) :
    ∫ u, Leg k ⟪u, x⟫ * Leg l ⟪u, y⟫ ∂sph = if k = l then Leg l ⟪x, y⟫ / (2 * l + 1) else 0 := by
  rw [funk_hecke hl (Leg_cont k) hx hy, Leg_norm hl hk, real_inner_comm]; /-> ⊢ (if k = l then 2 / (2 * ↑l + 1) else 0) / 2 * Leg l ⟪x, y⟫ = if k = l then Leg l ⟪x, y⟫ / (2 * ↑l + 1) else 0 -/ split_ifs <;> ring

/-- Schoenberg's theorem. -/
theorem Leg_psd {ι : Type} [Fintype ι] {l : ℕ} (hl : l < 16) (y : ι → Space) (hy : ∀ i, ‖y i‖ = 1) (c : ι → ℝ) :
    0 ≤ ∑ j, ∑ k, c j * c k * Leg l ⟪y j, y k⟫ := by
  have h : 0 ≤ ∫ u, (∑ j, c j * Leg l ⟪u, y j⟫) * ∑ j, c j * Leg l ⟪u, y j⟫ ∂sph :=
    integral_nonneg fun _ => mul_self_nonneg _
  simp only [sum_mul_sum, mul_mul_mul_comm _ (Leg _ _)] at h
  --> h : 0 ≤ ∫ (u : Space), ∑ x, ∑ x_1, c x * c x_1 * (Leg l ⟪u, y x⟫ * Leg l ⟪u, y x_1⟫) ∂sph
  rw [integral_finsetSum _ fun _ _ => sph_int (by fun_prop)] at h
  --> h : 0 ≤ ∑ i, ∫ (a : Space), ∑ x, c i * c x * (Leg l ⟪a, y i⟫ * Leg l ⟪a, y x⟫) ∂sph
  rw [sum_congr rfl fun _ _ => integral_finsetSum _ fun _ _ => sph_int (by fun_prop)] at h
  --> h : 0 ≤ ∑ x, ∑ i, ∫ (a : Space), c x * c i * (Leg l ⟪a, y x⟫ * Leg l ⟪a, y i⟫) ∂sph
  simp only [integral_const_mul, sph_Leg hl hl (hy _) (hy _), if_true, ← mul_div_assoc, ← sum_div] at h
  --> h : 0 ≤ (∑ i, ∑ i_1, c i * c i_1 * Leg l ⟪y i, y i_1⟫) / (2 * ↑l + 1)
  rwa [le_div_iff₀ (by positivity), zero_mul] at h

lemma Leg_abs {l : ℕ} (hl : l < 16) {x y : Space} (hx : ‖x‖ = 1) (hy : ‖y‖ = 1) : |Leg l ⟪x, y⟫| ≤ 1 := by
  have h (s : ℝ) := Leg_psd hl ![x, y] (by simp [hx, hy]) ![1, s]
  --> h : ∀ (s : ℝ), 0 ≤ ∑ j, ∑ k, ![1, s] j * ![1, s] k * Leg l ⟪![x, y] j, ![x, y] k⟫
  simp [hx, hy, Leg_one, real_inner_comm x y] at h
  --> h : ∀ (s : ℝ), 0 ≤ 1 + s * Leg l ⟪x, y⟫ + (s * Leg l ⟪x, y⟫ + s * s)
  rw [abs_le]; /-> ⊢ -1 ≤ Leg l ⟪x, y⟫ ∧ Leg l ⟪x, y⟫ ≤ 1 -/ constructor <;> linarith [h 1, h (-1)]
end

/-! ## Sums of squares over planes: the two-point and void inequalities -/
noncomputable section
open Finset MeasureTheory
open scoped RealInnerProductSpace

/-- The `l`th Legendre coefficient of `z ↦ g (r * z)`, without the factor `2 * l + 1`. -/
def avg (g : ℝ → ℝ) (l : ℕ) (r : ℝ) : ℝ := (∫ z in (-1 : ℝ)..1, g (r * z) * Leg l z) / 2

lemma sph_avg {g : ℝ → ℝ} (hg : Continuous g) {l : ℕ} (hl : l < 16) (x : Space) {y : Space} (hy : ‖y‖ = 1) :
    ∫ u, g ⟪u, x⟫ * Leg l ⟪u, y⟫ ∂sph = avg g l ‖x‖ * Leg l ⟪y, dir x⟫ := by
  simp only [inner_dir _ x]
  --> ⊢ ∫ (u : Space), g (‖x‖ * ⟪u, dir x⟫) * Leg l ⟪u, y⟫ ∂sph = avg g l ‖x‖ * Leg l ⟪y, dir x⟫
  exact funk_hecke hl (ψ := fun z => g (‖x‖ * z)) (by fun_prop) (norm_dir x) hy

lemma avg_zero (g : ℝ → ℝ) {l} (hl : l < 16) : avg g l 0 = if l = 0 then g 0 else 0 := by
  have := Leg_norm hl (k := 0) (by norm_num)
  --> this : ∫ (t : ℝ) in -1..1, Leg 0 t * Leg l t = if 0 = l then 2 / (2 * ↑l + 1) else 0
  simp only [Leg, one_mul, eq_comm (a := 0)] at this
  --> this : ∫ (t : ℝ) in -1..1, Leg l t = if l = 0 then 2 / (2 * ↑l + 1) else 0
  simp only [avg, zero_mul, intervalIntegral.integral_const_mul, this]
  --> ⊢ (g 0 * if l = 0 then 2 / (2 * ↑l + 1) else 0) / 2 = if l = 0 then g 0 else 0
  split_ifs with h <;> simp [h]

lemma int_scale (g : ℝ → ℝ) (k : ℕ) {r : ℝ} (hr : r ≠ 0) :
    ∫ z in (-1 : ℝ)..1, z ^ k * g (r * z) = (∫ c in -r..r, c ^ k * g c) / r ^ (k + 1) := by
  have := intervalIntegral.mul_integral_comp_mul_left (a := -1) (b := 1) (c := r) (f := fun c => c ^ k * g c)
  --> this : r * ∫ (x : ℝ) in -1..1, (r * x) ^ k * g (r * x) = ∫ (x : ℝ) in r * -1..r * 1, x ^ k * g x
  simp only [mul_neg, mul_one, mul_pow, mul_assoc, intervalIntegral.integral_const_mul] at this
  --> this : r * (r ^ k * ∫ (x : ℝ) in -1..1, x ^ k * g (r * x)) = ∫ (x : ℝ) in -r..r, x ^ k * g x
  rw [← this]; field_simp; /-> ⊢ (∫ (z : ℝ) in -1..1, z ^ k * g (r * z)) * r ^ (k + 1) = (r * ∫ (z : ℝ) in -1..1, z ^ k * g (r * z)) * r ^ k -/ ring

lemma int_supp {g : ℝ → ℝ} {r : ℝ} (hr : 0 ≤ r) (h : ∀ c, r < |c| → g c = 0) : ∫ c in -r..r, g c = ∫ c, g c := by
  rw [intervalIntegral.integral_of_le (by linarith), ← integral_Icc_eq_integral_Ioc]
  --> ⊢ ∫ (t : ℝ) in Set.Icc (-r) r, g t ∂volume = ∫ (c : ℝ), g c
  exact setIntegral_eq_integral_of_forall_compl_eq_zero fun c hc => h c (not_le.1 fun h => hc (abs_le.1 h))

/-- A continuous function, cut off outside `[-h, h]`. -/
structure Prof where
  h : ℝ
  p : ℝ → ℝ
  pos : 0 < h
  cont : Continuous p

namespace Prof
variable (a b : Prof)
def f : ℝ → ℝ := (Set.Icc (-a.h) a.h).indicator a.p
lemma f_out {t} (h : a.h < |t|) : a.f t = 0 := Set.indicator_of_notMem (s := Set.Icc _ _) (a := t) (fun k => (abs_le.2 k).not_gt h) _
lemma f_in {t} (h : |t| ≤ a.h) : a.f t = a.p t := Set.indicator_of_mem (by exact abs_le.1 h) _
@[fun_prop] lemma meas : Measurable a.f := a.cont.measurable.indicator measurableSet_Icc
lemma int_mul {g : ℝ → ℝ} (hg : Continuous g) : Integrable fun t => g t * a.f t := by
  simp only [f, ← Set.indicator_mul_right]
  --> ⊢ Integrable (fun t => (Set.Icc (-a.h) a.h).indicator (fun j => g j * a.p j) t) volume
  exact (integrable_indicator_iff measurableSet_Icc).2 (hg.mul a.cont).integrableOn_Icc
lemma int : Integrable a.f := by simpa using a.int_mul (continuous_const (y := 1))
lemma bdd : ∃ C, ∀ t, ‖a.f t‖ ≤ C := by
  obtain ⟨C, hC⟩ := (isCompact_Icc (a := -a.h) (b := a.h)).exists_bound_of_continuousOn a.cont.continuousOn
  --> C : ℝ;  hC : ∀ x ∈ Set.Icc (-a.h) a.h, ‖a.p x‖ ≤ C
  refine ⟨max C 0, fun t => ?_⟩
  --> t : ℝ  ⊢ ‖a.f t‖ ≤ max C 0
  rw [f, Set.indicator_apply]; split_ifs with h
  --> h : t ∈ Set.Icc (-a.h) a.h  ⊢ ‖a.p t‖ ≤ max C 0
  · exact le_max_of_le_left (hC t h)
  --> h : t ∉ Set.Icc (-a.h) a.h  ⊢ ‖0‖ ≤ max C 0
  · simp
lemma int_prod (s s' : ℝ) : Integrable fun t => a.f (t + s) * b.f (t + s') := by
  obtain ⟨C, hC⟩ := b.bdd
  --> C : ℝ;  hC : ∀ (t : ℝ), ‖b.f t‖ ≤ C
  exact (a.int.comp_add_right s).mul_bdd (Measurable.aestronglyMeasurable (by fun_prop)) (ae_of_all _ fun t => hC _)
lemma int_eq (g : ℝ → ℝ) : ∫ t, a.f t * g t = ∫ t in -a.h..a.h, a.p t * g t := by
  rw [← int_supp a.pos.le fun c h => by rw [a.f_out h, zero_mul]]
  --> ⊢ ∫ (c : ℝ) in -a.h..a.h, a.f c * g c = ∫ (t : ℝ) in -a.h..a.h, a.p t * g t
  refine intervalIntegral.integral_congr fun t ht => ?_
  --> t : ℝ;  ht : t ∈ Set.uIcc (-a.h) a.h  ⊢ a.f t * g t = a.p t * g t
  rw [Set.uIcc_of_le (by linarith [a.pos])] at ht
  --> ht : t ∈ Set.Icc (-a.h) a.h
  simp only [a.f_in (abs_le.2 ht)]

def corr (c : ℝ) : ℝ := ∫ t, a.f t * b.f (t + c)
lemma corr_shift (s s' : ℝ) : ∫ t, a.f (t + s) * b.f (t + s') = a.corr b (s' - s) := by
  rw [corr, ← integral_add_right_eq_self (fun t => a.f t * b.f (t + (s' - s))) s]; /-> ⊢ ∫ (t : ℝ), a.f (t + s) * b.f (t + s') = ∫ (x : ℝ), a.f (x + s) * b.f (x + s + (s' - s)) ∂volume -/ simp
lemma corr_swap (c : ℝ) : a.corr b (-c) = b.corr a c := by
  rw [← zero_sub, ← corr_shift]; /-> ⊢ ∫ (t : ℝ), a.f (t + c) * b.f (t + 0) = b.corr a c -/ simp [corr, mul_comm]
@[fun_prop] lemma corr_cont : Continuous (a.corr b) := by
  obtain ⟨C, hC⟩ := b.bdd
  --> C : ℝ;  hC : ∀ (t : ℝ), ‖b.f t‖ ≤ C
  refine continuous_iff_continuousAt.2 fun c => continuousAt_of_dominated (bound := fun t => ‖a.f t‖ * C)
    (.of_forall fun c => Measurable.aestronglyMeasurable (by fun_prop))
    (.of_forall fun c => ae_of_all _ fun t => by rw [norm_mul]; gcongr; exact hC _) (a.int.norm.mul_const C) ?_
  --> c : ℝ  ⊢ ∀ᵐ (a_1 : ℝ), ContinuousAt (fun x => a.f a_1 * b.f (a_1 + x)) c
  filter_upwards [Measure.ae_ne volume (b.h - c), Measure.ae_ne volume (-b.h - c)] with t h1 h2
  --> t : ℝ;  h1 : t ≠ b.h - c;  h2 : t ≠ -b.h - c  ⊢ ContinuousAt (fun x => a.f t * b.f (t + x)) c
  refine continuousAt_const.mul (ContinuousAt.comp (g := b.f) (b.cont.continuousOn.continuousAt_indicator ?_) (by fun_prop))
  --> ⊢ t + c ∉ frontier (Set.Icc (-b.h) b.h)
  rw [frontier_Icc (by linarith [b.pos])]
  --> ⊢ t + c ∉ {-b.h, b.h}
  rintro (h | h)
  --> h : t + c = -b.h  ⊢ False
  · exact h2 (by linarith)
  --> h : t + c ∈ {b.h}  ⊢ False
  · exact h1 (by linarith [Set.mem_singleton_iff.1 h])
lemma corr_out {c} (h : a.h + b.h < |c|) : a.corr b c = 0 := by
  refine integral_eq_zero_of_ae (ae_of_all _ fun t => ?_)
  --> t : ℝ  ⊢ (fun t => a.f t * b.f (t + c)) t = 0 t
  by_cases ht : a.h < |t|
  --> ht : a.h < |t|
  · simp [a.f_out ht]
  --> ht : ¬a.h < |t|
  · have := abs_sub (t + c) t
    --> this : |t + c - t| ≤ |t + c| + |t|
    rw [add_sub_cancel_left] at this
    --> this : |c| ≤ |t + c| + |t|
    simp [b.f_out (t := t + c) (by linarith)]

/-- The first `n` moments vanish. -/
def Van (n : ℕ) : Prop := ∀ k < n, ∫ t, t ^ k * a.f t = 0
variable {a b}
lemma corr_van {n m k : ℕ} (ha : a.Van n) (hb : b.Van m) (hk : k < n + m) : ∫ c, c ^ k * a.corr b c = 0 := by
  let F (j : ℕ) (t : ℝ) := (-t) ^ j * a.f (-t)
  let G (j : ℕ) (t : ℝ) := t ^ (k - j) * b.f t
  have hF (j) : Integrable (F j) := (a.int_mul (continuous_pow j)).comp_neg
  have hG (j) : Integrable (G j) := b.int_mul (continuous_pow _)
  trans ∫ c, ∑ j ∈ range (k + 1), (-1) ^ j * k.choose j * MeasureTheory.convolution (F j) (G j) (.mul ℝ ℝ) volume c
  --> ⊢ ∫ (c : ℝ), c ^ k * a.corr b c = ∫ (c : ℝ), ∑ j ∈ range (k + 1), (-1) ^ j * ↑(k.choose j) * MeasureTheory.convolution (F j) (G j) (ContinuousLinearMap.mul ℝ ℝ) volume c
  · refine integral_congr_ae ((ae_all_iff.2 fun j => (hF j).ae_convolution_exists (L := .mul ℝ ℝ) (hG j)).mono fun c hc => ?_)
    --> c : ℝ;  hc : ∀ (i : ℕ), ConvolutionExistsAt (F i) (G i) c (ContinuousLinearMap.mul ℝ ℝ) volume
    --> ⊢ (fun c => c ^ k * a.corr b c) c = (fun c => …) c
    simp only [MeasureTheory.convolution, corr, ← integral_const_mul]
    --> ⊢ ∫ (a_1 : ℝ), c ^ k * (a.f a_1 * b.f (a_1 + c)) = ∑ j ∈ range (k + 1), ∫ (a : ℝ), (-1) ^ j * ↑(k.choose j) * ((ContinuousLinearMap.mul ℝ ℝ) (F j a)) (G j (c - a))
    rw [← integral_finsetSum _ fun j _ => (hc j).const_mul _, ← integral_neg_eq_self]
    --> ⊢ ∫ (x : ℝ), c ^ k * (a.f (-x) * b.f (-x + c)) = ∫ (a : ℝ), ∑ i ∈ range (k + 1), (-1) ^ i * ↑(k.choose i) * ((ContinuousLinearMap.mul ℝ ℝ) (F i a)) (G i (c - a))
    congr 1; ext t
    --> t : ℝ
    --> ⊢ c ^ k * (a.f (-t) * b.f (-t + c)) = ∑ i ∈ range (k + 1), (-1) ^ i * ↑(k.choose i) * ((ContinuousLinearMap.mul ℝ ℝ) (F i t)) (G i (c - t))
    rw [show c ^ k = (t + (c - t)) ^ k by simp, add_pow, sum_mul]
    --> ⊢ ∑ i ∈ range (k + 1), t ^ i * (c - t) ^ (k - i) * ↑(k.choose i) * (a.f (-t) * b.f (-t + c)) = …
    refine sum_congr rfl fun j _ => ?_
    --> j : ℕ;  x✝ : j ∈ range (k + 1)
    --> ⊢ t ^ j * (c - t) ^ (k - j) * ↑(k.choose j) * (a.f (-t) * b.f (-t + c)) = (-1) ^ j * ↑(k.choose j) * ((ContinuousLinearMap.mul ℝ ℝ) (F j t)) (G j (c - t))
    rw [show t ^ j = (-1) ^ j * (-t) ^ j by rw [← mul_pow]; /-> ⊢ t ^ j = (-1 * -t) ^ j -/ simp]
    --> ⊢ (-1) ^ j * (-t) ^ j * (c - t) ^ (k - j) * ↑(k.choose j) * (a.f (-t) * b.f (-t + c)) = …
    simp only [F, G, ContinuousLinearMap.mul_apply', neg_add_eq_sub]; /-> ⊢ … * (a.f (-t) * b.f (c - t)) = (-1) ^ j * ↑(k.choose j) * ((-t) ^ j * a.f (-t) * ((c - t) ^ (k - j) * b.f (c - t))) -/ ring
  --> ⊢ ∫ (c : ℝ), ∑ j ∈ range (k + 1), (-1) ^ j * ↑(k.choose j) * MeasureTheory.convolution (F j) (G j) (ContinuousLinearMap.mul ℝ ℝ) volume c = 0
  rw [integral_finsetSum _ fun j _ => ((hF j).integrable_convolution _ (hG j)).const_mul _]
  --> ⊢ ∑ i ∈ range (k + 1), ∫ (a : ℝ), (-1) ^ i * ↑(k.choose i) * MeasureTheory.convolution (F i) (G i) (ContinuousLinearMap.mul ℝ ℝ) volume a = 0
  refine sum_eq_zero fun j hj => ?_
  --> j : ℕ;  hj : j ∈ range (k + 1)
  --> ⊢ ∫ (a : ℝ), (-1) ^ j * ↑(k.choose j) * MeasureTheory.convolution (F j) (G j) (ContinuousLinearMap.mul ℝ ℝ) volume a = 0
  rw [integral_const_mul, integral_convolution _ (hF j) (hG j), integral_neg_eq_self fun t => t ^ j * a.f t]
  --> ⊢ (-1) ^ j * ↑(k.choose j) * ((ContinuousLinearMap.mul ℝ ℝ) (∫ (x : ℝ), x ^ j * a.f x ∂volume)) (∫ (x : ℝ), G j x) = 0
  by_cases h : j < n
  --> h : j < n
  · simp [ha j h]
  --> h : ¬j < n
  · simp [G, hb (k - j) (by grind)]

lemma corr_far {n m k : ℕ} (ha : a.Van n) (hb : b.Van m) (hk : k < n + m) {r} (hr : a.h + b.h ≤ r) :
    ∫ z in (-1 : ℝ)..1, z ^ k * a.corr b (r * z) = 0 := by
  have : 0 < r := by linarith [a.pos, b.pos]
  rw [int_scale _ _ this.ne', int_supp this.le fun c h => by rw [corr_out a b (hr.trans_lt h), mul_zero],
    corr_van ha hb hk, zero_div]

lemma avg_far {n m l : ℕ} (ha : a.Van n) (hb : b.Van m) (hk : l < n + m) (hl : l < 16) {r} (hr : a.h + b.h ≤ r) :
    avg (a.corr b) l r = 0 := by
  rw [avg, int_Leg hl (by fun_prop), sum_eq_zero, zero_div]
  --> ⊢ ∀ x ∈ range 16, ↑(LegC l x) * ∫ (t : ℝ) in -1..1, t ^ x * a.corr b (r * t) = 0
  intro k hk
  --> k : ℕ;  hk : k ∈ range 16  ⊢ ↑(LegC l k) * ∫ (t : ℝ) in -1..1, t ^ k * a.corr b (r * t) = 0
  by_cases h : k ≤ l
  --> h : k ≤ l
  · rw [corr_far ha hb (by omega) hr, mul_zero]
  --> h : ¬k ≤ l
  · simp [(by decide +kernel : ∀ l < 16, ∀ k ∈ range 16, ¬k ≤ l → LegC l k = 0) l hl k hk h]

lemma corr_psd {ι : Type} (S : Finset ι) (a : ι → Prof) (w s : ι → ℝ) :
    0 ≤ ∑ i ∈ S, ∑ j ∈ S, w i * w j * (a i).corr (a j) (s j - s i) := by
  have h : 0 ≤ ∫ t, (∑ i ∈ S, w i * (a i).f (t + s i)) * ∑ i ∈ S, w i * (a i).f (t + s i) :=
    integral_nonneg fun _ => mul_self_nonneg _
  simp only [sum_mul_sum, mul_mul_mul_comm _ (f _ _)] at h
  --> h : 0 ≤ ∫ (t : ℝ), ∑ x ∈ S, ∑ x_1 ∈ S, w x * w x_1 * ((a x).f (t + s x) * (a x_1).f (t + s x_1))
  rw [integral_finsetSum _ fun _ _ => integrable_finsetSum _ fun _ _ => (int_prod ..).const_mul _] at h
  --> h : 0 ≤ ∑ i ∈ S, ∫ (a_1 : ℝ), ∑ i_1 ∈ S, w i * w i_1 * ((a i).f (a_1 + s i) * (a i_1).f (a_1 + s i_1))
  rw [sum_congr rfl fun _ _ => integral_finsetSum _ fun _ _ => (int_prod ..).const_mul _] at h
  --> h : 0 ≤ ∑ x ∈ S, ∑ i ∈ S, ∫ (a_1 : ℝ), w x * w i * ((a x).f (a_1 + s x) * (a i).f (a_1 + s i)) ∂volume
  simpa only [integral_const_mul, corr_shift] using h

def leg (h : ℝ) (pos : 0 < h) (n : ℕ) : Prof := ⟨h, fun t => Leg n (t / h), pos, by fun_prop⟩
lemma leg_int {h} (pos : 0 < h) (n : ℕ) (g : ℝ → ℝ) :
    ∫ t, (leg h pos n).f t * g t = h * ∫ z in (-1 : ℝ)..1, g (h * z) * Leg n z := by
  have := intervalIntegral.mul_integral_comp_mul_left (a := -1) (b := 1) (c := h) (f := fun t => g t * Leg n (t / h))
  --> this : h * ∫ (x : ℝ) in -1..1, g (h * x) * Leg n (h * x / h) = ∫ (x : ℝ) in h * -1..h * 1, g x * Leg n (x / h)
  simp only [mul_neg, mul_one, mul_div_cancel_left₀ _ pos.ne'] at this
  --> this : h * ∫ (x : ℝ) in -1..1, g (h * x) * Leg n x = ∫ (x : ℝ) in -h..h, g x * Leg n (x / h)
  rw [this, int_eq]; /-> ⊢ ∫ (t : ℝ) in -(leg h pos n).h..(leg h pos n).h, (leg h pos n).p t * g t = ∫ (x : ℝ) in -h..h, g x * Leg n (x / h) -/ simp only [leg, mul_comm]
lemma leg_van {h} (pos : 0 < h) {n : ℕ} (hn : n < 16) : (leg h pos n).Van n := fun k hk => by
  --> ⊢ ∫ (t : ℝ), t ^ k * (leg h pos n).f t = 0
  simp only [mul_comm (_ ^ k) (f _ _)]
  --> ⊢ ∫ (t : ℝ), (leg h pos n).f t * t ^ k = 0
  simp only [leg_int, mul_pow, mul_assoc, intervalIntegral.integral_const_mul, Leg_orth hn hk, mul_zero]
lemma leg_corr {h} (pos : 0 < h) {n m : ℕ} (hn : n < 16) (hm : m < 16) :
    (leg h pos n).corr (leg h pos m) 0 = h * if m = n then 2 / (2 * (n : ℝ) + 1) else 0 := by
  rw [corr, leg_int, ← Leg_norm hn hm]; congr 1
  --> ⊢ ∫ (z : ℝ) in -1..1, (leg h pos m).f (h * z + 0) * Leg n z = ∫ (t : ℝ) in -1..1, Leg m t * Leg n t
  refine intervalIntegral.integral_congr fun z hz => ?_
  --> z : ℝ;  hz : z ∈ Set.uIcc (-1) 1  ⊢ (leg h pos m).f (h * z + 0) * Leg n z = Leg m z * Leg n z
  rw [Set.uIcc_of_le (by norm_num)] at hz
  --> hz : z ∈ Set.Icc (-1) 1
  simp only [add_zero]
  --> ⊢ (leg h pos m).f (h * z) * Leg n z = Leg m z * Leg n z
  rw [f_in]
  --> ⊢ (leg h pos m).p (h * z) * Leg n z = Leg m z * Leg n z
  · simp [leg, pos.ne']
  --> ⊢ |h * z| ≤ (leg h pos m).h
  · rw [abs_mul, abs_of_pos pos]; /-> ⊢ h * |z| ≤ (leg h pos m).h -/ exact mul_le_of_le_one_right pos.le (abs_le.2 hz)
end Prof

/-- A source: a profile at `x`, times a Legendre polynomial about the axis `dir y`. -/
structure Src where
  a : Prof
  x : Space
  l : ℕ
  y : Space
def Src.ip (A B : Src) : ℝ := ∫ u, A.a.corr B.a ⟪u, B.x - A.x⟫ * Leg A.l ⟪u, dir A.y⟫ * Leg B.l ⟪u, dir B.y⟫ ∂sph

lemma Src.psd {ι : Type} (S : Finset ι) (A : ι → Src) (w : ι → ℝ) : 0 ≤ ∑ i ∈ S, ∑ j ∈ S, w i * w j * (A i).ip (A j) := by
  simp only [Src.ip, ← integral_const_mul]
  --> ⊢ 0 ≤ ∑ x ∈ S, ∑ j ∈ S, ∫ (a : Space), w x * w j * ((A x).a.corr (A j).a ⟪a, (A j).x - (A x).x⟫ * Leg (A x).l ⟪a, dir (A x).y⟫ * Leg (A j).l ⟪a, dir (A j).y⟫) ∂sph
  rw [← sum_congr rfl fun _ _ => integral_finsetSum _ fun _ _ => sph_int (by fun_prop),
    ← integral_finsetSum _ fun _ _ => sph_int (by fun_prop)]
  --> ⊢ 0 ≤ ∫ (a : Space), ∑ i ∈ S, ∑ i_1 ∈ S, w i * w i_1 * ((A i).a.corr (A i_1).a ⟪a, (A i_1).x - (A i).x⟫ * Leg (A i).l ⟪a, dir (A i).y⟫ * Leg (A i_1).l ⟪a, dir (A i_1).y⟫) ∂sph
  refine integral_nonneg fun u => (Prof.corr_psd S (fun i => (A i).a) (fun i => w i * Leg (A i).l ⟪u, dir (A i).y⟫)
    fun i => ⟪u, (A i).x⟫).trans_eq (sum_congr rfl fun _ _ => sum_congr rfl fun _ _ => ?_)
  --> u : Space;  x✝³ : ι;  x✝² : x✝³ ∈ S;  x✝¹ : ι;  x✝ : x✝¹ ∈ S
  --> ⊢ w x✝³ * Leg (A x✝³).l ⟪u, dir (A x✝³).y⟫ * (w x✝¹ * Leg (A x✝¹).l ⟪u, dir (A x✝¹).y⟫) * (A x✝³).a.corr (A x✝¹).a (⟪u, (A x✝¹).x⟫ - ⟪u, (A x✝³).x⟫) = w x✝³ * w x✝¹ * ((A x✝³).a.corr (A x✝¹).a ⟪u, (A x✝¹).x - (A x✝³).x⟫ * Leg (A x✝³).l ⟪u, dir (A x✝³).y⟫ * Leg (A x✝¹).l ⟪u, dir (A x✝¹).y⟫)
  rw [inner_sub_right]; /-> ⊢ … = w x✝³ * w x✝¹ * ((A x✝³).a.corr (A x✝¹).a (⟪u, (A x✝¹).x⟫ - ⟪u, (A x✝³).x⟫) * Leg (A x✝³).l ⟪u, dir (A x✝³).y⟫ * Leg (A x✝¹).l ⟪u, dir (A x✝¹).y⟫) -/ ring
lemma Src.symm (A B : Src) : A.ip B = B.ip A :=
  sph_congr fun u _ => by rw [← neg_sub, inner_neg_right, Prof.corr_swap]; /-> ⊢ B.a.corr A.a ⟪u, A.x - B.x⟫ * Leg A.l ⟪u, dir A.y⟫ * Leg B.l ⟪u, dir B.y⟫ = B.a.corr A.a ⟪u, A.x - B.x⟫ * Leg B.l ⟪u, dir B.y⟫ * Leg A.l ⟪u, dir A.y⟫ -/ ring
lemma Src.ip_zero (A : Src) (b x y) :
    A.ip ⟨b, x, 0, y⟩ = avg (A.a.corr b) A.l ‖x - A.x‖ * Leg A.l ⟪dir A.y, dir (x - A.x)⟫ ∨ 16 ≤ A.l := by
  refine or_iff_not_imp_right.2 fun h => ?_
  --> h : ¬16 ≤ A.l
  --> ⊢ A.ip { a := b, x := x, l := 0, y := y } = avg (A.a.corr b) A.l ‖x - A.x‖ * Leg A.l ⟪dir A.y, dir (x - A.x)⟫
  simp only [Src.ip, Leg, mul_one]
  --> ⊢ ∫ (u : Space), A.a.corr b ⟪u, x - A.x⟫ * Leg A.l ⟪u, dir A.y⟫ ∂sph = …
  exact sph_avg (by fun_prop) (by omega) _ (norm_dir _)

/-- Bessel's inequality for the field in the disjoint spheres. The mode `m` has the degrees `m % 8` and `vn m`. -/
def vn (m : ℕ) : ℕ := m % 8 + 1 + 2 * (m / 8)
theorem void_ineq {N : ℕ} (x : Fin N → Space) (q h : Fin N → ℝ) (pos : ∀ i, 0 < h i)
    (sep : ∀ i j, i ≠ j → h i + h j ≤ ‖x j - x i‖) (a : Prof) (γ : Fin N → ℕ → Fin N → ℝ) :
    0 ≤ ∑ i, ∑ j, q i * q j * avg (a.corr a) 0 ‖x j - x i‖ + ∑ i, ∑ m ∈ range 24, ∑ j, ∑ k,
      γ i m j * (2 * h i / (2 * vn m + 1) / (2 * (m % 8 : ℕ) + 1) * γ i m k -
        2 * q k * avg ((Prof.leg _ (pos i) (vn m)).corr a) (m % 8) ‖x k - x i‖) *
      Leg (m % 8) ⟪dir (x j - x i), dir (x k - x i)⟫ := by
  let A (i : Fin N) : Src := ⟨a, x i, 0, 0⟩
  let B (i : Fin N) (m : ℕ) (j : Fin N) : Src := ⟨Prof.leg _ (pos i) (vn m), x i, m % 8, x j - x i⟩
  have hv {m} (hm : m ∈ range 24) : vn m < 16 := by unfold vn; /-> ⊢ m % 8 + 1 + 2 * (m / 8) < 16 -/ grind
  have AA (i j) : (A i).ip (A j) = avg (a.corr a) 0 ‖x j - x i‖ := by
    simpa [A, Leg] using (A i).ip_zero a (x j) 0
  have BA (i m j k) := ((B i m j).ip_zero a (x k) 0).resolve_right (by simp only [B]; /-> i : Fin N;  m : ℕ;  j k : Fin N  ⊢ ¬16 ≤ m % 8 -/ omega)
  --> BA : ∀ (i : Fin N) (m : ℕ) (j k : Fin N), (B i m j).ip { a := a, x := x k, l := 0, y := 0 } = avg ((B i m j).a.corr a) (B i m j).l ‖x k - (B i m j).x‖ * Leg (B i m j).l ⟪dir (B i m j).y, dir (x k - (B i m j).x)⟫
  have BB (i m j) (hm : m ∈ range 24) : ∑ i', ∑ m' ∈ range 24, ∑ k, γ i m j * γ i' m' k * (B i m j).ip (B i' m' k) =
      ∑ k, γ i m j * (2 * h i / (2 * vn m + 1) / (2 * (m % 8 : ℕ) + 1) * γ i m k) *
        Leg (m % 8) ⟪dir (x j - x i), dir (x k - x i)⟫ := by
    have same (m' k) (hm' : m' ∈ range 24) : (B i m j).ip (B i m' k) =
        (h i * if vn m' = vn m then 2 / (2 * (vn m : ℝ) + 1) else 0) *
        if m % 8 = m' % 8 then Leg (m' % 8) ⟪dir (x j - x i), dir (x k - x i)⟫ / (2 * (m' % 8 : ℕ) + 1) else 0 := by
      simp only [Src.ip, B, sub_self, inner_zero_right, mul_assoc (Prof.corr _ _ _), integral_const_mul]
      --> ⊢ (Prof.leg (h i) ⋯ (vn m)).corr (Prof.leg (h i) ⋯ (vn m')) 0 * ∫ (a : Space), Leg (m % 8) ⟪a, dir (x j - x i)⟫ * Leg (m' % 8) ⟪a, dir (x k - x i)⟫ ∂sph = …
      exact congrArg₂ (· * ·) (Prof.leg_corr (pos i) (hv hm) (hv hm'))
        (sph_Leg (l := m' % 8) (k := m % 8) (by omega) (by omega) (norm_dir (x j - x i)) (norm_dir (x k - x i)))
    rw [Fintype.sum_eq_single i, sum_eq_single_of_mem m hm]
    --> ⊢ ∑ k, γ i m j * γ i m k * (B i m j).ip (B i m k) = …
    · exact sum_congr rfl fun k _ => by rw [same m k hm]; simp only [if_true]; /-> k : Fin N;  x✝ : k ∈ univ  ⊢ γ i m j * γ i m k * (h i * (2 / (2 * ↑(vn m) + 1)) * (… / (2 * ↑(m % 8) + 1))) = γ i m j * (2 * h i / (2 * ↑(vn m) + 1) / (2 * ↑(m % 8) + 1) * γ i m k) * Leg (m % 8) ⟪dir (x j - x i), dir (x k - x i)⟫ -/ ring
    --> ⊢ ∀ b ∈ range 24, b ≠ m → ∑ k, γ i m j * γ i b k * (B i m j).ip (B i b k) = 0
    · refine fun m' hm' ne => sum_eq_zero fun k _ => ?_
      --> m' : ℕ;  hm' : m' ∈ range 24;  ne : m' ≠ m;  k : Fin N;  x✝ : k ∈ univ
      --> ⊢ γ i m j * γ i m' k * (B i m j).ip (B i m' k) = 0
      rw [same m' k hm']; split_ifs with h1 h2
      --> h1 : vn m' = vn m;  h2 : m % 8 = m' % 8
      --> ⊢ γ i m j * γ i m' k * (h i * (2 / (2 * ↑(vn m) + 1)) * (Leg (m' % 8) ⟪dir (x j - x i), dir (x k - x i)⟫ / (2 * ↑(m' % 8) + 1))) = 0
      · unfold vn at h1; /-> h1 : m' % 8 + 1 + 2 * (m' / 8) = m % 8 + 1 + 2 * (m / 8) -/ omega
      --> h1 : vn m' = vn m;  h2 : ¬m % 8 = m' % 8
      --> ⊢ γ i m j * γ i m' k * (h i * (2 / (2 * ↑(vn m) + 1)) * 0) = 0
      all_goals simp
    --> ⊢ ∀ (x : Fin N), x ≠ i → ∑ m' ∈ range 24, ∑ k, γ i m j * γ x m' k * (B i m j).ip (B x m' k) = 0
    · refine fun i' ne => sum_eq_zero fun m' hm' => sum_eq_zero fun k _ => mul_eq_zero_of_right _ ?_
      --> i' : Fin N;  ne : i' ≠ i;  m' : ℕ;  hm' : m' ∈ range 24;  k : Fin N;  x✝ : k ∈ univ
      --> ⊢ (B i m j).ip (B i' m' k) = 0
      simp only [Src.ip, B, inner_dir _ (x i' - x i)]
      --> ⊢ ∫ (u : Space), (Prof.leg (h i) ⋯ (vn m)).corr (Prof.leg (h i') ⋯ (vn m')) (‖x i' - x i‖ * ⟪u, dir (x i' - x i)⟫) * Leg (m % 8) ⟪u, dir (x j - x i)⟫ * Leg (m' % 8) ⟪u, dir (x k - x i')⟫ ∂sph = 0
      refine sph_cross (g := fun z => Prof.corr _ _ (‖x i' - x i‖ * z)) (by fun_prop) (fun p hp => ?_) (norm_dir _) _ _
      --> p : ℕ;  hp : p ≤ m % 8 + m' % 8
      --> ⊢ ∫ (u : Space), (Prof.leg (h i) ⋯ (vn m)).corr (Prof.leg (h i') ⋯ (vn m')) (‖x i' - x i‖ * u.ofLp 2) * u.ofLp 2 ^ p ∂sph = 0
      simp only [mul_comm _ (_ ^ p)]
      --> ⊢ ∫ (u : Space), u.ofLp 2 ^ p * … ∂sph = 0
      rw [hatbox (g := fun z => z ^ p * Prof.corr _ _ (‖x i' - x i‖ * z)) (by fun_prop),
        Prof.corr_far (Prof.leg_van _ (hv hm)) (Prof.leg_van _ (hv hm')) (by unfold vn; omega) (sep i i' ne.symm), zero_div]
  have := Src.psd (univ.disjSum (univ ×ˢ range 24 ×ˢ univ)) (Sum.elim A fun p => B p.1 p.2.1 p.2.2)
    (Sum.elim q fun p => -γ p.1 p.2.1 p.2.2)
  --> this : 0 ≤ ∑ i ∈ univ.disjSum (univ ×ˢ range 24 ×ˢ univ), ∑ j ∈ univ.disjSum (univ ×ˢ range 24 ×ˢ univ), Sum.elim q (fun p => -γ p.1 p.2.1 p.2.2) i * Sum.elim q (fun p => -γ p.1 p.2.1 p.2.2) j * (Sum.elim A (fun p => B p.1 p.2.1 p.2.2) i).ip (Sum.elim A (fun p => B p.1 p.2.1 p.2.2) j)
  simp only [sum_disjSum, Sum.elim_inl, Sum.elim_inr, sum_add_distrib, AA, add_assoc] at this
  rw [sum_comm (s := univ) (t := _ ×ˢ _)] at this
  refine this.trans_eq ?_
  congr 1
  --> ⊢ ∑ x ∈ univ ×ˢ range 24 ×ˢ univ, ∑ x_1, -γ x.1 x.2.1 x.2.2 * q x_1 * (B x.1 x.2.1 x.2.2).ip (A x_1) + (∑ y ∈ univ ×ˢ range 24 ×ˢ univ, ∑ x, q x * -γ y.1 y.2.1 y.2.2 * (A x).ip (B y.1 y.2.1 y.2.2) + ∑ x ∈ univ ×ˢ range 24 ×ˢ univ, ∑ x_1 ∈ univ ×ˢ range 24 ×ˢ univ, -γ x.1 x.2.1 x.2.2 * -γ x_1.1 x_1.2.1 x_1.2.2 * (B x.1 x.2.1 x.2.2).ip (B x_1.1 x_1.2.1 x_1.2.2)) = …
  rw [← sum_add_distrib, ← sum_add_distrib]
  --> ⊢ ∑ x ∈ univ ×ˢ range 24 ×ˢ univ, (… + (∑ x_1, q x_1 * -γ x.1 x.2.1 x.2.2 * (A x_1).ip (B x.1 x.2.1 x.2.2) + …)) = …
  simp only [sum_product, neg_mul_neg]
  --> ⊢ ∑ x, ∑ x_1 ∈ range 24, ∑ x_2, (∑ x_3, -γ x x_1 x_2 * q x_3 * (B x x_1 x_2).ip (A x_3) + (∑ x_3, q x_3 * -γ x x_1 x_2 * (A x_3).ip (B x x_1 x_2) + ∑ x_3, ∑ x_4 ∈ range 24, ∑ x_5, γ x x_1 x_2 * γ x_3 x_4 x_5 * (B x x_1 x_2).ip (B x_3 x_4 x_5))) = …
  refine sum_congr rfl fun i _ => sum_congr rfl fun m hm => sum_congr rfl fun j _ => ?_
  --> i : Fin N;  x✝¹ : i ∈ univ;  m : ℕ;  hm : m ∈ range 24;  j : Fin N;  x✝ : j ∈ univ
  --> ⊢ ∑ x, -γ i m j * q x * (B i m j).ip (A x) + (∑ x, q x * -γ i m j * (A x).ip (B i m j) + ∑ x, ∑ x_1 ∈ range 24, ∑ x_2, γ i m j * γ x x_1 x_2 * (B i m j).ip (B x x_1 x_2)) = …
  rw [BB i m j hm, ← sum_add_distrib, ← sum_add_distrib]
  --> ⊢ ∑ x_1, (-γ i m j * q x_1 * (B i m j).ip (A x_1) + (q x_1 * -γ i m j * (A x_1).ip (B i m j) + γ i m j * (… * γ i m x_1) * Leg (m % 8) ⟪dir (x j - x i), dir (x x_1 - x i)⟫)) = ∑ k, γ i m j * (2 * h i / (2 * ↑(vn m) + 1) / (2 * ↑(m % 8) + 1) * γ i m k - …) * …
  refine sum_congr rfl fun k _ => ?_
  --> k : Fin N;  x✝ : k ∈ univ
  --> ⊢ -γ i m j * q k * (B i m j).ip (A k) + (q k * -γ i m j * (A k).ip (B i m j) + γ i m j * (… * γ i m k) * …) = γ i m j * (2 * h i / (2 * ↑(vn m) + 1) / (2 * ↑(m % 8) + 1) * γ i m k - 2 * q k * avg ((Prof.leg (h i) ⋯ (vn m)).corr a) (m % 8) ‖x k - x i‖) * Leg (m % 8) ⟪dir (x j - x i), dir (x k - x i)⟫
  rw [Src.symm (A k), BA]; /-> ⊢ -γ i m j * q k * (avg ((B i m j).a.corr a) (B i m j).l ‖x k - (B i m j).x‖ * Leg (B i m j).l ⟪dir (B i m j).y, dir (x k - (B i m j).x)⟫) + (q k * -γ i m j * (avg ((B i m j).a.corr a) (B i m j).l ‖x k - (B i m j).x‖ * Leg (B i m j).l ⟪dir (B i m j).y, dir (x k - (B i m j).x)⟫) + …) = … -/ ring

def hat (t : ℝ) : ℝ := max (1 - |t|) 0
@[fun_prop] lemma hat_cont : Continuous hat := by unfold hat; fun_prop
lemma hat_neg (t) : hat (-t) = hat t := by simp [hat]
lemma hat_psd {ι : Type} (S : Finset ι) (w s : ι → ℝ) : 0 ≤ ∑ i ∈ S, ∑ j ∈ S, w i * w j * hat (s j - s i) := by
  let a : Prof := ⟨1 / 2, 1, by norm_num, continuous_const⟩
  have this (c : ℝ) : a.corr a c = hat c := by
    trans ∫ t, (Set.Icc (max (-(1 / 2)) (-(1 / 2) - c)) (min (1 / 2) (1 / 2 - c))).indicator 1 t
    --> ⊢ a.corr a c = ∫ (t : ℝ), (Set.Icc (max (-(1 / 2)) (-(1 / 2) - c)) (min (1 / 2) (1 / 2 - c))).indicator 1 t
    · unfold Prof.corr; congr 1; ext t
      --> t : ℝ
      --> ⊢ a.f t * a.f (t + c) = (Set.Icc (max (-(1 / 2)) (-(1 / 2) - c)) (min (1 / 2) (1 / 2 - c))).indicator 1 t
      simp only [Prof.f, a, Set.indicator_apply, Set.mem_Icc, Pi.one_apply]; /-> ⊢ ((if -(1 / 2) ≤ t ∧ t ≤ 1 / 2 then 1 else 0) * if -(1 / 2) ≤ t + c ∧ t + c ≤ 1 / 2 then 1 else 0) = if max (-(1 / 2)) (-(1 / 2) - c) ≤ t ∧ t ≤ min (1 / 2) (1 / 2 - c) then 1 else 0 -/ grind
    --> ⊢ ∫ (t : ℝ), (Set.Icc (max (-(1 / 2)) (-(1 / 2) - c)) (min (1 / 2) (1 / 2 - c))).indicator 1 t = hat c
    rw [integral_indicator_one measurableSet_Icc, Real.volume_real_Icc, hat]; /-> ⊢ max (min (1 / 2) (1 / 2 - c) - max (-(1 / 2)) (-(1 / 2) - c)) 0 = max (1 - |c|) 0 -/ grind
  simpa only [this] using Prof.corr_psd S (fun _ => a) w s

/-- The correlation of two step functions. -/
def steps2 (n : ℕ) (a b : ℕ → ℝ) (t : ℝ) : ℝ := ∑ p ∈ range n, ∑ p' ∈ range n, a p * b p' * hat (t + p - p')
@[fun_prop] lemma steps2_cont (n a b) : Continuous (steps2 n a b) := by unfold steps2; /-> ⊢ Continuous fun t => ∑ p ∈ range n, ∑ p' ∈ range n, a p * b p' * hat (t + ↑p - ↑p') -/ fun_prop
lemma steps2_neg (n a b t) : steps2 n a b (-t) = steps2 n b a t := by
  rw [steps2, sum_comm]
  --> ⊢ ∑ y ∈ range n, ∑ x ∈ range n, a x * b y * hat (-t + ↑x - ↑y) = steps2 n b a t
  exact sum_congr rfl fun _ _ => sum_congr rfl fun _ _ => by rw [← hat_neg]; /-> x✝² : x✝³ ∈ range n;  x✝ : x✝¹ ∈ range n  ⊢ a x✝¹ * b x✝³ * hat (-(-t + ↑x✝¹ - ↑x✝³)) = b x✝³ * a x✝¹ * hat (t + ↑x✝³ - ↑x✝¹) -/ ring_nf

theorem two_ineq {N : ℕ} (x : Fin N → Space) (n : ℕ) (M : ℝ) (a : Fin N → ℕ → ℝ) :
    0 ≤ ∑ i, ∑ j, avg (steps2 n (a i) (a j)) 0 (M * ‖x j - x i‖) := by
  have this (i j : Fin N) := sph_avg (g := fun t => steps2 n (a i) (a j) (M * t)) (by fun_prop) (l := 0) (by norm_num) (x j - x i) norm_pole
  --> this : ∀ (i j : Fin N), ∫ (u : Space), steps2 n (a i) (a j) (M * ⟪u, x j - x i⟫) * Leg 0 ⟪u, pole⟫ ∂sph = avg (fun t => steps2 n (a i) (a j) (M * t)) 0 ‖x j - x i‖ * Leg 0 ⟪pole, dir (x j - x i)⟫
  simp only [avg, Leg, mul_one, mul_assoc] at this ⊢
  --> this : ∀ (i j : Fin N), ∫ (u : Space), … ∂sph = (∫ (z : ℝ) in -1..1, steps2 n (a i) (a j) (M * (‖x j - x i‖ * z))) / 2
  --> ⊢ 0 ≤ ∑ x_1, ∑ j, (∫ (z : ℝ) in -1..1, steps2 n (a x_1) (a j) (M * (‖x j - x x_1‖ * z))) / 2
  simp only [← this]
  --> ⊢ 0 ≤ ∑ x_1, ∑ x_2, ∫ (u : Space), steps2 n (a x_1) (a x_2) (M * ⟪u, x x_2 - x x_1⟫) ∂sph
  rw [← sum_congr rfl fun _ _ => integral_finsetSum _ fun _ _ => sph_int (by fun_prop),
    ← integral_finsetSum _ fun _ _ => sph_int (by fun_prop)]
  --> ⊢ 0 ≤ ∫ (a_1 : Space), ∑ i, ∑ i_1, steps2 n (a i) (a i_1) (M * ⟪a_1, x i_1 - x i⟫) ∂sph
  refine integral_nonneg fun u => (hat_psd (univ ×ˢ range n) (fun p => a p.1 p.2) fun p => M * ⟪u, x p.1⟫ - p.2).trans_eq ?_
  --> u : Space
  --> ⊢ ∑ i ∈ univ ×ˢ range n, ∑ j ∈ univ ×ˢ range n, a i.1 i.2 * a j.1 j.2 * hat (M * ⟪u, x j.1⟫ - ↑j.2 - (M * ⟪u, x i.1⟫ - ↑i.2)) = ∑ i, ∑ i_1, steps2 n (a i) (a i_1) (M * ⟪u, x i_1 - x i⟫)
  simp only [sum_product, steps2]
  --> ⊢ ∑ x_1, ∑ x_2 ∈ range n, ∑ x_3, ∑ x_4 ∈ range n, a x_1 x_2 * a x_3 x_4 * hat (M * ⟪u, x x_3⟫ - ↑x_4 - (M * ⟪u, x x_1⟫ - ↑x_2)) = ∑ i, ∑ i_1, ∑ p ∈ range n, ∑ p' ∈ range n, a i p * a i_1 p' * hat (M * ⟪u, x i_1 - x i⟫ + ↑p - ↑p')
  refine sum_congr rfl fun i _ => sum_comm.trans ?_
  --> i : Fin N;  x✝ : i ∈ univ
  --> ⊢ ∑ y, ∑ x_1 ∈ range n, ∑ x_2 ∈ range n, a i x_1 * a y x_2 * hat (M * ⟪u, x y⟫ - ↑x_2 - (M * ⟪u, x i⟫ - ↑x_1)) = …
  congr! 5; rw [inner_sub_right]; /-> a✝² : x✝² ∈ univ;  a✝¹ : x✝¹ ∈ range n;  a✝ : x✝ ∈ range n  ⊢ M * ⟪u, x x✝²⟫ - ↑x✝ - (M * ⟪u, x i⟫ - ↑x✝¹) = M * (⟪u, x x✝²⟫ - ⟪u, x i⟫) + ↑x✝¹ - ↑x✝ -/ ring

def lagged (n : ℕ) (a b : ℕ → ℝ) (k : ℕ) : ℝ := ∑ p ∈ range (n - k), a p * b (p + k)
lemma steps2_eq (n a b) (k : ℕ) {t : ℝ} (h0 : k ≤ t) (h1 : t ≤ k + 1) :
    steps2 n a b t = lagged n a b k * (1 - (t - k)) + lagged n a b (k + 1) * (t - k) := by
  have h (p p' : ℕ) : hat (t + p - p') = (if p' = p + k then 1 - (t - k) else 0) + if p' = p + (k + 1) then t - k else 0 := by
    obtain h | h | h | h : p' + 1 ≤ p + k ∨ p' = p + k ∨ p' = p + (k + 1) ∨ p + k + 2 ≤ p' := by omega
    · rw [if_neg (by omega), if_neg (by omega)]; rify at h; unfold hat; /-> h : ↑p' + 1 ≤ ↑p + ↑k  ⊢ max (1 - |t + ↑p - ↑p'|) 0 = 0 + 0 -/ grind
    · rw [if_pos h, if_neg (by omega)]; rify at h; unfold hat; /-> h : ↑p' = ↑p + ↑k  ⊢ max (1 - |t + ↑p - ↑p'|) 0 = 1 - (t - ↑k) + 0 -/ grind
    · rw [if_neg (by omega), if_pos h]; rify at h; unfold hat; /-> h : ↑p' = ↑p + (↑k + 1)  ⊢ max (1 - |t + ↑p - ↑p'|) 0 = 0 + (t - ↑k) -/ grind
    · rw [if_neg (by omega), if_neg (by omega)]; rify at h; unfold hat; /-> h : ↑p + ↑k + 2 ≤ ↑p'  ⊢ max (1 - |t + ↑p - ↑p'|) 0 = 0 + 0 -/ grind
  have e (k) : {p ∈ range n | p + k ∈ range n} = range (n - k) := by grind
  simp only [steps2, h, mul_add, sum_add_distrib, mul_ite, mul_zero, sum_ite_eq', lagged, sum_mul]
  --> ⊢ ((∑ x ∈ range n, if x + k ∈ range n then a x * b (x + k) * (1 - (t - ↑k)) else 0) + ∑ x ∈ range n, if x + (k + 1) ∈ range n then a x * b (x + (k + 1)) * (t - ↑k) else 0) = ∑ i ∈ range (n - k), a i * b (i + k) * (1 - (t - ↑k)) + ∑ i ∈ range (n - (k + 1)), a i * b (i + (k + 1)) * (t - ↑k)
  simp only [← sum_filter, e]

lemma int_lin {g : ℝ → ℝ} (hg : Continuous g) {φ : ℕ → ℝ}
    (h : ∀ (k : ℕ) (t : ℝ), k ≤ t → t ≤ k + 1 → g t = φ k * (1 - (t - k)) + φ (k + 1) * (t - k))
    (k : ℕ) {t : ℝ} (h0 : k ≤ t) (h1 : t ≤ k + 1) :
    ∫ c in 0..t, g c = ∑ j ∈ range k, (φ j + φ (j + 1)) / 2 + φ k * (t - k) + (φ (k + 1) - φ k) * (t - k) ^ 2 / 2 := by
  have e (k : ℕ) (t : ℝ) (h0 : k ≤ t) (h1 : t ≤ k + 1) :
      ∫ c in 0..t, g c = (∫ c in 0..k, g c) + φ k * (t - k) + (φ (k + 1) - φ k) * (t - k) ^ 2 / 2 := by
    rw [← intervalIntegral.integral_add_adjacent_intervals (b := k) (hg.intervalIntegrable _ _) (hg.intervalIntegrable _ _),
      intervalIntegral.integral_congr (a := k) (b := t) (g := fun c => (φ k - (φ (k + 1) - φ k) * k) + (φ (k + 1) - φ k) * c),
      intervalIntegral.integral_add intervalIntegrable_const (Continuous.intervalIntegrable (by fun_prop) _ _),
      intervalIntegral.integral_const_mul, integral_id, intervalIntegral.integral_const, smul_eq_mul]
    --> ⊢ (∫ (x : ℝ) in 0..↑k, g x) + ((t - ↑k) * (φ k - (φ (k + 1) - φ k) * ↑k) + (φ (k + 1) - φ k) * ((t ^ 2 - ↑k ^ 2) / 2)) = …
    · ring
    --> ⊢ Set.EqOn g (fun c => φ k - (φ (k + 1) - φ k) * ↑k + (φ (k + 1) - φ k) * c) (Set.uIcc (↑k) t)
    · intro c hc; rw [Set.uIcc_of_le h0] at hc; rw [h k c hc.1 (hc.2.trans h1)]; /-> c : ℝ;  hc : c ∈ Set.Icc (↑k) t  ⊢ φ k * (1 - (c - ↑k)) + φ (k + 1) * (c - ↑k) = … c -/ ring
  rw [e k t h0 h1]; congr 2; clear h0 h1
  --> ⊢ ∫ (c : ℝ) in 0..↑k, g c = ∑ j ∈ range k, (φ j + φ (j + 1)) / 2
  induction k with
  --> ⊢ ∫ (c : ℝ) in 0..↑0, g c = ∑ j ∈ range 0, (φ j + φ (j + 1)) / 2
  | zero => simp
  --> ih : ∫ (c : ℝ) in 0..↑k, g c = ∑ j ∈ range k, (φ j + φ (j + 1)) / 2
  --> ⊢ ∫ (c : ℝ) in 0..↑(k + 1), g c = ∑ j ∈ range (k + 1), (φ j + φ (j + 1)) / 2
  | succ k ih => rw [e k _ (by simp) (by simp), ih, sum_range_succ]; push_cast; /-> ⊢ ∑ j ∈ range k, (φ j + φ (j + 1)) / 2 + φ k * (↑k + 1 - ↑k) + (φ (k + 1) - φ k) * (↑k + 1 - ↑k) ^ 2 / 2 = ∑ j ∈ range k, (φ j + φ (j + 1)) / 2 + (φ k + φ (k + 1)) / 2 -/ ring

lemma int_fold {g : ℝ → ℝ} (hg : Continuous g) (r : ℝ) : ∫ c in -r..r, g c = ∫ c in 0..r, g c + g (-c) := by
  rw [intervalIntegral.integral_add (hg.intervalIntegrable _ _) (Continuous.intervalIntegrable (by fun_prop) _ _),
    intervalIntegral.integral_comp_neg, neg_zero, add_comm,
    intervalIntegral.integral_add_adjacent_intervals (hg.intervalIntegrable _ _) (hg.intervalIntegrable _ _)]

lemma avg_fold {g : ℝ → ℝ} (hg : Continuous g) (l : ℕ) {r : ℝ} (hr : r ≠ 0) :
    r * avg g l r = ∫ c in 0..r, (g c + (-1) ^ l * g (-c)) / 2 * Leg l (c / r) := by
  have := intervalIntegral.mul_integral_comp_mul_left (a := -1) (b := 1) (c := r) (f := fun t => g t * Leg l (t / r))
  --> this : r * ∫ (x : ℝ) in -1..1, g (r * x) * Leg l (r * x / r) = ∫ (x : ℝ) in r * -1..r * 1, g x * Leg l (x / r)
  simp only [mul_neg, mul_one, mul_div_cancel_left₀ _ hr] at this
  --> this : r * ∫ (x : ℝ) in -1..1, g (r * x) * Leg l x = ∫ (x : ℝ) in -r..r, g x * Leg l (x / r)
  rw [avg, ← mul_div_assoc, this, int_fold (by fun_prop), ← intervalIntegral.integral_div]
  --> ⊢ ∫ (x : ℝ) in 0..r, (g x * Leg l (x / r) + g (-x) * Leg l (-x / r)) / 2 = …
  congr 1; ext c; rw [neg_div, Leg_neg]; /-> c : ℝ  ⊢ (g c * Leg l (c / r) + g (-c) * ((-1) ^ l * Leg l (c / r))) / 2 = … -/ ring
end

/-! ## The upper bound: a large rhombohedron of alternating charges -/
noncomputable section
open Finset
open scoped RealInnerProductSpace

lemma energy_eq {N : ℕ} (q : Fin N → ℝ) (x : Fin N → Space) :
    2 * energy q x = ∑ i, ∑ j, q i * q j / ‖x i - x j‖ := by
  have h : energy q x = ∑ i, ∑ j, if j < i then q i * q j / ‖x i - x j‖ else 0 := by
    simp only [energy, ← sum_filter, filter_gt_eq_Iio]
  rw [two_mul, h]; nth_rw 2 [sum_comm]; simp only [← sum_add_distrib]
  --> ⊢ ∑ x_1, ∑ x_2, ((if x_2 < x_1 then q x_1 * q x_2 / ‖x x_1 - x x_2‖ else 0) + if x_1 < x_2 then q x_2 * q x_1 / ‖x x_2 - x x_1‖ else 0) = ∑ i, ∑ j, q i * q j / ‖x i - x j‖
  refine sum_congr rfl fun i _ => sum_congr rfl fun j _ => ?_
  --> i : Fin N;  x✝¹ : i ∈ univ;  j : Fin N;  x✝ : j ∈ univ
  --> ⊢ ((if j < i then q i * q j / ‖x i - x j‖ else 0) + if i < j then q j * q i / ‖x j - x i‖ else 0) = q i * q j / ‖x i - x j‖
  rcases lt_trichotomy i j with h | h | h
  --> h : i < j
  · simp [h, h.not_gt, mul_comm, norm_sub_rev]
  --> h : i = j
  · simp [h]
  --> h : j < i
  · simp [h, h.not_gt]

namespace Upper
/-- Functions that decay like `M / r ^ k`, with a measure `w` of how fast their derivatives grow. -/
inductive Dec : ℕ → ℕ → ℝ → (Space → ℝ) → Prop
  | one : Dec 0 0 1 fun _ => 1
  | inv {k w M f} : Dec k w M f → Dec (k + 1) (w + 1) M fun x => f x / ‖x‖
  | dir {k w M f} (v : Space) : ‖v‖ = 1 → Dec k w M f → Dec k (w + 2) M fun x => f x * (⟪x, v⟫ / ‖x‖)
  | add {k w M f M' f'} (c : ℝ) : |c| ≤ 1 → Dec k w M f → Dec k w M' f' → Dec k w (M + M') fun x => f x + c * f' x
  | zero (k w) : Dec k w 0 fun _ => 0
  | mono {k w M f} : Dec k w M f → Dec k (w + 1) M f
  | le {k w M M' f} : Dec k w M f → M ≤ M' → Dec k w M' f

lemma Dec.nonneg {k w M f} (h : Dec k w M f) : 0 ≤ M := by induction h <;> linarith

lemma Dec.bound {k w M f} (h : Dec k w M f) (x : Space) : |f x| ≤ M / ‖x‖ ^ k := by
  induction h with
  --> ⊢ |(fun x => 1) x| ≤ 1 / ‖x‖ ^ 0
  | one => simp
  --> a✝ : Dec k✝ w✝ M✝ f✝;  ih : |f✝ x| ≤ M✝ / ‖x‖ ^ k✝  ⊢ |(fun x => f✝ x / ‖x‖) x| ≤ M✝ / ‖x‖ ^ (k✝ + 1)
  | inv _ ih => rw [abs_div, abs_norm, pow_succ, ← div_div]; /-> ⊢ |f✝ x| / ‖x‖ ≤ M✝ / ‖x‖ ^ k✝ / ‖x‖ -/ gcongr
  | dir v hv _ ih =>
    --> v : Space;  hv : ‖v‖ = 1;  a✝ : Dec k✝ w✝ M✝ f✝;  ih : |f✝ x| ≤ M✝ / ‖x‖ ^ k✝
    --> ⊢ |(fun x => f✝ x * (⟪x, v⟫ / ‖x‖)) x| ≤ M✝ / ‖x‖ ^ k✝
    rw [abs_mul]
    --> ⊢ |f✝ x| * |⟪x, v⟫ / ‖x‖| ≤ M✝ / ‖x‖ ^ k✝
    exact (mul_le_of_le_one_right (abs_nonneg _) (by simpa [hv] using abs_real_inner_div_norm_mul_norm_le_one x v)).trans ih
  | add c hc _ _ ih ih' =>
    --> c : ℝ;  hc : |c| ≤ 1;  a✝¹ : Dec k✝ w✝ M✝ f✝;  a✝ : Dec k✝ w✝ M'✝ f'✝;  ih : |f✝ x| ≤ M✝ / ‖x‖ ^ k✝
    --> ih' : |f'✝ x| ≤ M'✝ / ‖x‖ ^ k✝  ⊢ |(fun x => f✝ x + c * f'✝ x) x| ≤ (M✝ + M'✝) / ‖x‖ ^ k✝
    rw [add_div]; refine (abs_add_le _ _).trans (add_le_add ih ?_)
    --> ⊢ |c * f'✝ x| ≤ M'✝ / ‖x‖ ^ k✝
    rw [abs_mul]; /-> ⊢ |c| * |f'✝ x| ≤ M'✝ / ‖x‖ ^ k✝ -/ exact (mul_le_of_le_one_left (abs_nonneg _) hc).trans ih'
  --> ⊢ |(fun x => 0) x| ≤ 0 / ‖x‖ ^ k✝
  | zero => simp
  --> a✝ : Dec k✝ w✝ M✝ f✝;  ih : |f✝ x| ≤ M✝ / ‖x‖ ^ k✝  ⊢ |f✝ x| ≤ M✝ / ‖x‖ ^ k✝
  | mono _ ih => exact ih
  --> a✝ : Dec k✝ w✝ M✝ f✝;  h : M✝ ≤ M'✝;  ih : |f✝ x| ≤ M✝ / ‖x‖ ^ k✝  ⊢ |f✝ x| ≤ M'✝ / ‖x‖ ^ k✝
  | le _ h ih => exact ih.trans (by gcongr)

lemma line_deriv (x v : Space) (t : ℝ) : HasDerivAt (fun t : ℝ => x + t • v) v t := by
  simpa using ((hasDerivAt_id t).smul_const v).const_add x
lemma norm_deriv (x v : Space) (t : ℝ) (h : ‖x + t • v‖ ≠ 0) :
    HasDerivAt (fun t : ℝ => ‖x + t • v‖) (⟪x + t • v, v⟫ / ‖x + t • v‖) t := by
  simpa [mul_div_mul_left] using (line_deriv x v t).norm_sq.sqrt (pow_ne_zero 2 h)

lemma Dec.deriv {k w M f} (h : Dec k w M f) {v : Space} (hv : ‖v‖ = 1) : ∃ f', Dec (k + 1) (w + 3) (w * M) f' ∧
    ∀ (x : Space) (t : ℝ), ‖x + t • v‖ ≠ 0 → HasDerivAt (fun t : ℝ => f (x + t • v)) (f' (x + t • v)) t := by
  induction h with
  --> ⊢ ∃ f', Dec (0 + 1) (0 + 3) (↑0 * 1) f' ∧ ∀ (x : Space) (t : ℝ), ‖x + t • v‖ ≠ 0 → HasDerivAt (fun t => (fun x => 1) (x + t • v)) (f' (x + t • v)) t
  | one => exact ⟨_, (Dec.zero _ _).le (by simp), fun _ _ _ => hasDerivAt_const _ _⟩
  --> ⊢ ∃ f', Dec (k✝ + 1) (w✝ + 3) (↑w✝ * 0) f' ∧ ∀ (x : Space) (t : ℝ), ‖x + t • v‖ ≠ 0 → HasDerivAt (fun t => (fun x => 0) (x + t • v)) (f' (x + t • v)) t
  | zero => exact ⟨_, (Dec.zero _ _).le (by simp), fun _ _ _ => hasDerivAt_const _ _⟩
  | inv h ih =>
    --> h : Dec k✝ w✝ M✝ f✝
    --> ih : ∃ f', Dec (k✝ + 1) (w✝ + 3) (↑w✝ * M✝) f' ∧ ∀ (x : Space) (t : ℝ), ‖x + t • v‖ ≠ 0 → HasDerivAt (fun t => f✝ (x + t • v)) (f' (x + t • v)) t
    --> ⊢ ∃ f', Dec (k✝ + 1 + 1) (w✝ + 1 + 3) (↑(w✝ + 1) * M✝) f' ∧ ∀ (x : Space) (t : ℝ), ‖x + t • v‖ ≠ 0 → HasDerivAt (fun t => (fun x => f✝ x / ‖x‖) (x + t • v)) (f' (x + t • v)) t
    obtain ⟨g, hg, hd⟩ := ih
    --> g : Space → ℝ;  hg : Dec (k✝ + 1) (w✝ + 3) (↑w✝ * M✝) g
    --> hd : ∀ (x : Space) (t : ℝ), ‖x + t • v‖ ≠ 0 → HasDerivAt (fun t => f✝ (x + t • v)) (g (x + t • v)) t
    refine ⟨_, (Dec.add (-1) (by simp) hg.inv (h.inv.inv.dir v hv)).le (by push_cast; linarith), fun x t hx => ?_⟩
    --> x : Space;  t : ℝ;  hx : ‖x + t • v‖ ≠ 0
    --> ⊢ HasDerivAt … (g (x + t • v) / ‖x + t • v‖ + -1 * (f✝ (x + t • v) / ‖x + t • v‖ / ‖x + t • v‖ * (⟪x + t • v, v⟫ / ‖x + t • v‖))) t
    exact ((hd x t hx).div (norm_deriv x v t hx) hx).congr_deriv (by field_simp; /-> ⊢ g (x + t • v) * ‖x + t • v‖ ^ 2 - f✝ (x + t • v) * ⟪x + t • v, v⟫ = g (x + t • v) * ‖x + t • v‖ ^ 2 + -(f✝ (x + t • v) * ⟪x + t • v, v⟫) -/ ring)
  | dir u hu h ih =>
    --> u : Space;  hu : ‖u‖ = 1;  h : Dec k✝ w✝ M✝ f✝
    --> ih : ∃ f', Dec (k✝ + 1) (w✝ + 3) (↑w✝ * M✝) f' ∧ ∀ (x : Space) (t : ℝ), ‖x + t • v‖ ≠ 0 → HasDerivAt (fun t => f✝ (x + t • v)) (f' (x + t • v)) t
    --> ⊢ ∃ f', Dec (k✝ + 1) (w✝ + 2 + 3) (↑(w✝ + 2) * M✝) f' ∧ ∀ (x : Space) (t : ℝ), ‖x + t • v‖ ≠ 0 → HasDerivAt (fun t => (fun x => f✝ x * (⟪x, u⟫ / ‖x‖)) (x + t • v)) (f' (x + t • v)) t
    obtain ⟨g, hg, hd⟩ := ih
    --> g : Space → ℝ;  hg : Dec (k✝ + 1) (w✝ + 3) (↑w✝ * M✝) g
    --> hd : ∀ (x : Space) (t : ℝ), ‖x + t • v‖ ≠ 0 → HasDerivAt (fun t => f✝ (x + t • v)) (g (x + t • v)) t
    refine ⟨_, (Dec.add ⟪v, u⟫ (by simpa [hu, hv] using abs_real_inner_le_norm v u)
      (Dec.add (-1) (by simp) (hg.dir u hu) ((h.inv.dir u hu).dir v hv)) h.inv.mono.mono.mono.mono).le
      (by push_cast; linarith), fun x t hx => ?_⟩
    --> x : Space;  t : ℝ;  hx : ‖x + t • v‖ ≠ 0
    --> ⊢ HasDerivAt … (g (x + t • v) * (⟪x + t • v, u⟫ / ‖x + t • v‖) + -1 * (f✝ (x + t • v) / ‖x + t • v‖ * (⟪x + t • v, u⟫ / ‖x + t • v‖) * (⟪x + t • v, v⟫ / ‖x + t • v‖)) + ⟪v, u⟫ * (f✝ (x + t • v) / ‖x + t • v‖)) t
    refine ((hd x t hx).mul (((line_deriv x v t).inner ℝ (hasDerivAt_const t u)).div (norm_deriv x v t hx) hx)).congr_deriv ?_
    --> ⊢ g (x + t • v) * ((fun t => ⟪x + t • v, u⟫) / fun t => ‖x + t • v‖) t + f✝ (x + t • v) * (((⟪x + t • v, 0⟫ + ⟪v, u⟫) * ‖x + t • v‖ - ⟪x + t • v, u⟫ * (⟪x + t • v, v⟫ / ‖x + t • v‖)) / ‖x + t • v‖ ^ 2) = … + …
    simp only [Pi.div_apply, inner_zero_right]; field_simp; /-> ⊢ g (x + t • v) * ⟪x + t • v, u⟫ * ‖x + t • v‖ ^ 2 + f✝ (x + t • v) * (‖x + t • v‖ ^ 2 * (0 + ⟪v, u⟫) - ⟪x + t • v, u⟫ * ⟪x + t • v, v⟫) = ⟪x + t • v, u⟫ * (g (x + t • v) * ‖x + t • v‖ ^ 2 + -(f✝ (x + t • v) * ⟪x + t • v, v⟫)) + ‖x + t • v‖ ^ 2 * f✝ (x + t • v) * ⟪v, u⟫ -/ ring
  | add c hc _ _ ih ih' =>
    --> c : ℝ;  hc : |c| ≤ 1;  a✝¹ : Dec k✝ w✝ M✝ f✝;  a✝ : Dec k✝ w✝ M'✝ f'✝
    --> ih : ∃ f', Dec (k✝ + 1) (w✝ + 3) (↑w✝ * M✝) f' ∧ ∀ (x : Space) (t : ℝ), ‖x + t • v‖ ≠ 0 → HasDerivAt (fun t => f✝ (x + t • v)) (f' (x + t • v)) t
    --> ih' : ∃ f', Dec (k✝ + 1) (w✝ + 3) (↑w✝ * M'✝) f' ∧ ∀ (x : Space) (t : ℝ), ‖x + t • v‖ ≠ 0 → HasDerivAt (fun t => f'✝ (x + t • v)) (f' (x + t • v)) t
    --> ⊢ ∃ f', Dec (k✝ + 1) (w✝ + 3) (↑w✝ * (M✝ + M'✝)) f' ∧ ∀ (x : Space) (t : ℝ), ‖x + t • v‖ ≠ 0 → HasDerivAt (fun t => (fun x => f✝ x + c * f'✝ x) (x + t • v)) (f' (x + t • v)) t
    obtain ⟨g, hg, hd⟩ := ih; obtain ⟨g', hg', hd'⟩ := ih'
    --> g : Space → ℝ;  hg : Dec (k✝ + 1) (w✝ + 3) (↑w✝ * M✝) g
    --> hd : ∀ (x : Space) (t : ℝ), ‖x + t • v‖ ≠ 0 → HasDerivAt (fun t => f✝ (x + t • v)) (g (x + t • v)) t
    --> g' : Space → ℝ;  hg' : Dec (k✝ + 1) (w✝ + 3) (↑w✝ * M'✝) g'
    --> hd' : ∀ (x : Space) (t : ℝ), ‖x + t • v‖ ≠ 0 → HasDerivAt (fun t => f'✝ (x + t • v)) (g' (x + t • v)) t
    exact ⟨_, (Dec.add c hc hg hg').le (by linarith), fun x t hx => (hd x t hx).add ((hd' x t hx).const_mul c)⟩
  | mono h ih =>
    --> h : Dec k✝ w✝ M✝ f✝
    --> ih : ∃ f', Dec (k✝ + 1) (w✝ + 3) (↑w✝ * M✝) f' ∧ ∀ (x : Space) (t : ℝ), ‖x + t • v‖ ≠ 0 → HasDerivAt (fun t => f✝ (x + t • v)) (f' (x + t • v)) t
    --> ⊢ ∃ f', Dec (k✝ + 1) (w✝ + 1 + 3) (↑(w✝ + 1) * M✝) f' ∧ ∀ (x : Space) (t : ℝ), ‖x + t • v‖ ≠ 0 → HasDerivAt (fun t => f✝ (x + t • v)) (f' (x + t • v)) t
    obtain ⟨g, hg, hd⟩ := ih
    --> g : Space → ℝ;  hg : Dec (k✝ + 1) (w✝ + 3) (↑w✝ * M✝) g
    --> hd : ∀ (x : Space) (t : ℝ), ‖x + t • v‖ ≠ 0 → HasDerivAt (fun t => f✝ (x + t • v)) (g (x + t • v)) t
    exact ⟨g, hg.mono.le (by push_cast; linarith [h.nonneg]), hd⟩
  | le _ h ih =>
    --> a✝ : Dec k✝ w✝ M✝ f✝;  h : M✝ ≤ M'✝
    --> ih : ∃ f', Dec (k✝ + 1) (w✝ + 3) (↑w✝ * M✝) f' ∧ ∀ (x : Space) (t : ℝ), ‖x + t • v‖ ≠ 0 → HasDerivAt (fun t => f✝ (x + t • v)) (f' (x + t • v)) t
    --> ⊢ ∃ f', Dec (k✝ + 1) (w✝ + 3) (↑w✝ * M'✝) f' ∧ ∀ (x : Space) (t : ℝ), ‖x + t • v‖ ≠ 0 → HasDerivAt (fun t => f✝ (x + t • v)) (f' (x + t • v)) t
    obtain ⟨g, hg, hd⟩ := ih
    --> g : Space → ℝ;  hg : Dec (k✝ + 1) (w✝ + 3) (↑w✝ * M✝) g
    --> hd : ∀ (x : Space) (t : ℝ), ‖x + t • v‖ ≠ 0 → HasDerivAt (fun t => f✝ (x + t • v)) (g (x + t • v)) t
    exact ⟨g, hg.le (by gcongr), hd⟩

def Dif {G : Type} [Add G] (f : G → ℝ) : List G → G → ℝ
  | [], x => f x
  | v :: vs, x => Dif f vs (x + v) - Dif f vs x
def grow : ℕ → ℕ → ℝ
  | 0, _ => 1
  | n + 1, w => w * grow n (w + 3)

lemma Dif_deriv {f f' : Space → ℝ} {v : Space} (t : ℝ)
    (h : ∀ x : Space, ‖x + t • v‖ ≠ 0 → HasDerivAt (fun t : ℝ => f (x + t • v)) (f' (x + t • v)) t) :
    ∀ vs : List Space, (∀ u ∈ vs, ‖u‖ = 1) → ∀ x : Space, vs.length < ‖x + t • v‖ →
      HasDerivAt (fun t : ℝ => Dif f vs (x + t • v)) (Dif f' vs (x + t • v)) t
  | [], _, x, hx => h x (by simpa using hx)
  | u :: vs, hu, x, hx => by
    --> ⊢ HasDerivAt (fun t => Dif f (u :: vs) (x + t • v)) (Dif f' (u :: vs) (x + t • v)) t
    simp only [List.forall_mem_cons, List.length_cons] at hu hx; push_cast at hx
    --> hu : ‖u‖ = 1 ∧ ∀ x ∈ vs, ‖x‖ = 1;  hx : ↑vs.length + 1 < ‖x + t • v‖
    simp only [Dif, add_right_comm x _ u]
    --> ⊢ HasDerivAt (fun t => Dif f vs (x + u + t • v) - Dif f vs (x + t • v)) (Dif f' vs (x + u + t • v) - Dif f' vs (x + t • v)) t
    refine (Dif_deriv t h vs hu.2 (x + u) ?_).sub (Dif_deriv t h vs hu.2 x (by linarith))
    --> ⊢ ↑vs.length < ‖x + u + t • v‖
    rw [add_right_comm]; /-> ⊢ ↑vs.length < ‖x + t • v + u‖ -/ linarith [norm_le_add_norm_add (x + t • v) u, hu.1]

lemma Dif_bound : ∀ vs : List Space, (∀ u ∈ vs, ‖u‖ = 1) → ∀ {k w M f}, Dec k w M f → ∀ (x : Space) (r : ℝ), 0 < r →
    r + vs.length ≤ ‖x‖ → |Dif f vs x| ≤ M * grow vs.length w / r ^ (k + vs.length)
  | [], _, k, w, M, f, h, x, r, hr, hx => by
    --> ⊢ |Dif f [] x| ≤ M * grow [].length w / r ^ (k + [].length)
    simp only [List.length_nil, grow, Nat.cast_zero, add_zero, mul_one] at *
    --> hx : r ≤ ‖x‖  ⊢ |Dif f [] x| ≤ M / r ^ k
    have := h.nonneg
    --> this : 0 ≤ M
    exact (h.bound x).trans (by gcongr)
  | v :: vs, hu, k, w, M, f, h, x, r, hr, hx => by
    --> ⊢ |Dif f (v :: vs) x| ≤ M * grow (v :: vs).length w / r ^ (k + (v :: vs).length)
    simp only [List.forall_mem_cons, List.length_cons] at hu hx; push_cast at hx
    --> hu : ‖v‖ = 1 ∧ ∀ x ∈ vs, ‖x‖ = 1;  hx : r + (↑vs.length + 1) ≤ ‖x‖
    obtain ⟨g, hg, hd⟩ := h.deriv hu.1
    --> g : Space → ℝ;  hg : Dec (k + 1) (w + 3) (↑w * M) g
    --> hd : ∀ (x : Space) (t : ℝ), ‖x + t • v‖ ≠ 0 → HasDerivAt (fun t => f (x + t • v)) (g (x + t • v)) t
    have hn (t : ℝ) (h0 : 0 ≤ t) (h1 : t ≤ 1) : r + vs.length ≤ ‖x + t • v‖ := by
      have := norm_le_add_norm_add x (t • v)
      --> this : ‖x‖ ≤ ‖x + t • v‖ + ‖t • v‖
      rw [norm_smul, hu.1, Real.norm_of_nonneg h0] at this; /-> this : ‖x‖ ≤ ‖x + t • v‖ + t * 1 -/ linarith
    have := norm_image_sub_le_of_norm_deriv_le_segment_01'
      (fun t ht => (Dif_deriv t (hd · t) vs hu.2 x (by linarith [hn t ht.1 ht.2])).hasDerivWithinAt)
      fun t ht => Dif_bound vs hu.2 hg _ r hr (hn t ht.1 ht.2.le)
    --> this : ‖Dif f vs (x + 1 • v) - Dif f vs (x + 0 • v)‖ ≤ ↑w * M * grow vs.length (w + 3) / r ^ (k + 1 + vs.length)
    simp only [one_smul, zero_smul, add_zero] at this
    --> this : ‖Dif f vs (x + v) - Dif f vs x‖ ≤ ↑w * M * grow vs.length (w + 3) / r ^ (k + 1 + vs.length)
    refine this.trans_eq ?_
    --> ⊢ ↑w * M * grow vs.length (w + 3) / r ^ (k + 1 + vs.length) = …
    simp only [List.length_cons, grow]; /-> ⊢ … = M * (↑w * grow vs.length (w + 3)) / r ^ (k + (vs.length + 1)) -/ ring

abbrev Z3 := ℤ × ℤ × ℤ
def form (B : ℕ) (n : Z3) : ℤ :=
  n.1 ^ 2 + n.2.1 ^ 2 + n.2.2 ^ 2 + B * ((n.1 - n.2.1) ^ 2 + (n.1 - n.2.2) ^ 2 + (n.2.1 - n.2.2) ^ 2)
def pot (B : ℕ) (n : Z3) : ℝ := √((1 + 2 * B) / form B n)
def steps : List Z3 := [(1, 0, 0), (-1, 0, 0), (0, 1, 0), (0, -1, 0), (0, 0, 1), (0, 0, -1)]
/-- The interaction of two cells of eight ions. -/
def cellpot (B : ℕ) (d : Z3) : ℝ := Dif (pot B) steps (d + d)
def cube (n : ℕ) : Finset Z3 := Icc (-n : ℤ) n ×ˢ Icc (-n : ℤ) n ×ˢ Icc (-n : ℤ) n
lemma mem_cube {n d} : d ∈ cube n ↔ (-n ≤ d.1 ∧ d.1 ≤ n) ∧ (-n ≤ d.2.1 ∧ d.2.1 ≤ n) ∧ (-n ≤ d.2.2 ∧ d.2.2 ≤ n) := by
  simp only [cube, mem_product, mem_Icc]
lemma card_cube (n : ℕ) : ((cube n).card : ℝ) = (2 * n + 1) ^ 3 := by
  simp only [cube, card_product, Int.card_Icc, show ((n : ℤ) + 1 - -n).toNat = 2 * n + 1 by omega]; push_cast; /-> ⊢ (2 * ↑n + 1) * ((2 * ↑n + 1) * (2 * ↑n + 1)) = (2 * ↑n + 1) ^ 3 -/ ring
lemma cube_mono {n m} (h : n ≤ m) : cube n ⊆ cube m := fun d => by simp only [mem_cube]; /-> ⊢ (-↑n ≤ d.1 ∧ d.1 ≤ ↑n) ∧ (-↑n ≤ d.2.1 ∧ d.2.1 ≤ ↑n) ∧ -↑n ≤ d.2.2 ∧ d.2.2 ≤ ↑n → (-↑m ≤ d.1 ∧ d.1 ≤ ↑m) ∧ (-↑m ≤ d.2.1 ∧ d.2.1 ≤ ↑m) ∧ -↑m ≤ d.2.2 ∧ d.2.2 ≤ ↑m -/ omega

lemma exists_pos (B : ℕ) : ∃ p : Z3 →+ Space, ∀ n, ‖p n‖ = √(form B n / (1 + 2 * B)) := by
  obtain ⟨a, ha⟩ : ∃ a : ℝ, (B : ℝ) = (a ^ 2 - 1) / 3 := ⟨√(1 + 3 * B), by rw [Real.sq_sqrt (by positivity)]; /-> ⊢ ↑B = (1 + 3 * ↑B - 1) / 3 -/ ring⟩
  let s (n : Z3) : ℝ := (1 - a) / 3 * (n.1 + n.2.1 + n.2.2)
  refine ⟨AddMonoidHom.mk' (fun n => (√(1 + 2 * B))⁻¹ • !₂[a * n.1 + s n, a * n.2.1 + s n, a * n.2.2 + s n])
    fun n m => by ext i; fin_cases i <;> simp [s] <;> ring, fun n => ?_⟩
  --> n : Z3
  --> ⊢ ‖(AddMonoidHom.mk' (fun n => (√(1 + 2 * ↑B))⁻¹ • !₂[a * ↑n.1 + s n, a * ↑n.2.1 + s n, a * ↑n.2.2 + s n]) ⋯) n‖ = √(↑(form B n) / (1 + 2 * ↑B))
  rw [AddMonoidHom.mk'_apply, norm_smul, Real.norm_of_nonneg (by positivity), Real.sqrt_div' _ (by positivity),
    EuclideanSpace.norm_eq, inv_mul_eq_div]
  --> ⊢ √(∑ i, ‖….ofLp i‖ ^ 2) / √(1 + 2 * ↑B) = √↑(form B n) / √(1 + 2 * ↑B)
  congr 2
  --> ⊢ ∑ i, ‖!₂[a * ↑n.1 + s n, a * ↑n.2.1 + s n, a * ↑n.2.2 + s n].ofLp i‖ ^ 2 = ↑(form B n)
  simp [Fin.sum_univ_three, form, s, ha]; /-> ⊢ (a * ↑n.1 + (1 - a) / 3 * (↑n.1 + ↑n.2.1 + ↑n.2.2)) ^ 2 + (a * ↑n.2.1 + (1 - a) / 3 * (↑n.1 + ↑n.2.1 + ↑n.2.2)) ^ 2 + (a * ↑n.2.2 + (1 - a) / 3 * (↑n.1 + ↑n.2.1 + ↑n.2.2)) ^ 2 = ↑n.1 ^ 2 + ↑n.2.1 ^ 2 + ↑n.2.2 ^ 2 + (a ^ 2 - 1) / 3 * ((↑n.1 - ↑n.2.1) ^ 2 + (↑n.1 - ↑n.2.2) ^ 2 + (↑n.2.1 - ↑n.2.2) ^ 2) -/ ring

lemma pot_eq {B} {p : Z3 →+ Space} (hp : ∀ n, ‖p n‖ = √(form B n / (1 + 2 * B))) (n) : pot B n = 1 / ‖p n‖ := by
  rw [hp, pot, one_div, ← Real.sqrt_inv, inv_div]

lemma cellpot_le {B : ℕ} (hB : B ≤ 1) {n : ℕ} (hn : 60 ≤ n) {d} (hd : d ∉ cube n) : |cellpot B d| ≤ 3409 / (n + 1) ^ 7 := by
  obtain ⟨p, hp⟩ := exists_pos B
  --> p : Z3 →+ Space;  hp : ∀ (n : Z3), ‖p n‖ = √(↑(form B n) / (1 + 2 * ↑B))
  have e (vs : List Z3) : ∀ n, Dif (pot B) vs n = Dif (fun x => 1 / ‖x‖) (vs.map p) (p n) := by
    induction vs with
    --> ⊢ ∀ (n : Z3), Dif (pot B) [] n = Dif (fun x => 1 / ‖x‖) (List.map ⇑p []) (p n)
    | nil => exact pot_eq hp
    --> v : Z3;  ih : ∀ (n : Z3), Dif (pot B) vs n = Dif (fun x => 1 / ‖x‖) (List.map (⇑p) vs) (p n)
    --> ⊢ ∀ (n : Z3), Dif (pot B) (v :: vs) n = Dif (fun x => 1 / ‖x‖) (List.map (⇑p) (v :: vs)) (p n)
    | cons v vs ih => intro n; /-> hn : 60 ≤ n✝;  hd : d ∉ cube n✝;  n : Z3 -/ simp only [Dif, List.map_cons, ih, map_add]
  have hn' : (60 : ℝ) ≤ n := by exact_mod_cast hn
  rw [cellpot, e]
  --> ⊢ |Dif (fun x => 1 / ‖x‖) (List.map (⇑p) steps) (p (d + d))| ≤ 3409 / (↑n + 1) ^ 7
  refine (Dif_bound _ ?_ Dec.one.inv _ (3 / 2 * (n + 1)) (by positivity) ?_).trans ?_
  --> ⊢ ∀ u ∈ List.map (⇑p) steps, ‖u‖ = 1
  · simp only [List.forall_mem_map, hp]; /-> ⊢ ∀ j ∈ steps, √(↑(form B j) / (1 + 2 * ↑B)) = 1 -/ interval_cases B <;> norm_num [steps, form]
  --> ⊢ 3 / 2 * (↑n + 1) + ↑(List.map (⇑p) steps).length ≤ ‖p (d + d)‖
  · have h1 : (n + 1 : ℤ) ^ 2 ≤ d.1 ^ 2 ∨ (n + 1 : ℤ) ^ 2 ≤ d.2.1 ^ 2 ∨ (n + 1 : ℤ) ^ 2 ≤ d.2.2 ^ 2 := by
      rw [mem_cube] at hd; simp only [← Int.natAbs_le_iff_sq_le]; /-> hd : ¬((-↑n ≤ d.1 ∧ d.1 ≤ ↑n) ∧ (-↑n ≤ d.2.1 ∧ d.2.1 ≤ ↑n) ∧ -↑n ≤ d.2.2 ∧ d.2.2 ≤ ↑n)  ⊢ (↑n + 1).natAbs ≤ d.1.natAbs ∨ (↑n + 1).natAbs ≤ d.2.1.natAbs ∨ (↑n + 1).natAbs ≤ d.2.2.natAbs -/ omega
    have h2 : 8 * (n + 1 : ℤ) ^ 2 * (1 + 2 * B) ≤ 3 * form B (d + d) := by
      obtain ⟨a, b, c⟩ := d
      --> a b c : ℤ;  hd : (a, b, c) ∉ cube n
      --> h1 : (↑n + 1) ^ 2 ≤ (a, b, c).1 ^ 2 ∨ (↑n + 1) ^ 2 ≤ (a, b, c).2.1 ^ 2 ∨ (↑n + 1) ^ 2 ≤ (a, b, c).2.2 ^ 2
      --> ⊢ 8 * (↑n + 1) ^ 2 * (1 + 2 * ↑B) ≤ 3 * form B ((a, b, c) + (a, b, c))
      simp only [form, Prod.mk_add_mk] at *
      --> hp : ∀ (n : Z3), ‖p n‖ = √(↑(n.1 ^ 2 + n.2.1 ^ 2 + n.2.2 ^ 2 + ↑B * ((n.1 - n.2.1) ^ 2 + (n.1 - n.2.2) ^ 2 + (n.2.1 - n.2.2) ^ 2)) / (1 + 2 * ↑B))
      --> h1 : (↑n + 1) ^ 2 ≤ a ^ 2 ∨ (↑n + 1) ^ 2 ≤ b ^ 2 ∨ (↑n + 1) ^ 2 ≤ c ^ 2
      --> ⊢ 8 * (↑n + 1) ^ 2 * (1 + 2 * ↑B) ≤ 3 * ((a + a) ^ 2 + (b + b) ^ 2 + (c + c) ^ 2 + ↑B * ((a + a - (b + b)) ^ 2 + (a + a - (c + c)) ^ 2 + (b + b - (c + c)) ^ 2))
      interval_cases B <;> push_cast <;> rcases h1 with h | h | h <;>
        linarith [sq_nonneg a, sq_nonneg b, sq_nonneg c, sq_nonneg (a - b), sq_nonneg (a - c), sq_nonneg (b - c),
          sq_nonneg (a - b - c), sq_nonneg (b - a - c), sq_nonneg (c - a - b)]
    have h3 : 8 * (n + 1 : ℝ) ^ 2 * (1 + 2 * B) ≤ 3 * form B (d + d) := by exact_mod_cast h2
    trans 8 / 5 * ((n : ℝ) + 1)
    --> ⊢ 3 / 2 * (↑n + 1) + ↑(List.map (⇑p) steps).length ≤ 8 / 5 * (↑n + 1)
    · norm_num [steps]; /-> ⊢ 3 / 2 * (↑n + 1) + 6 ≤ 8 / 5 * (↑n + 1) -/ linarith
    --> ⊢ 8 / 5 * (↑n + 1) ≤ ‖p (d + d)‖
    rw [hp]; apply Real.le_sqrt_of_sq_le; rw [le_div_iff₀ (by positivity)]
    --> ⊢ (8 / 5 * (↑n + 1)) ^ 2 * (1 + 2 * ↑B) ≤ ↑(form B (d + d))
    linarith [(by positivity : 0 ≤ (n + 1 : ℝ) ^ 2 * (1 + 2 * B))]
  --> ⊢ 1 * grow (List.map (⇑p) steps).length (0 + 1) / (3 / 2 * (↑n + 1)) ^ (0 + 1 + (List.map (⇑p) steps).length) ≤ 3409 / (↑n + 1) ^ 7
  · rw [mul_pow, ← div_div]; norm_num [steps, grow]; gcongr; /-> ⊢ 7454720 / 2187 ≤ 3409 -/ norm_num

lemma tail_le {B : ℕ} (hB : B ≤ 1) {K : ℕ} (hK : 60 ≤ K) {n} (hn : K ≤ n) :
    ∑ d ∈ cube n, |cellpot B d| - ∑ d ∈ cube K, |cellpot B d| ≤ 22200 / K ^ 4 - 22200 / n ^ 4 := by
  induction n, hn using Nat.le_induction with
  --> ⊢ ∑ d ∈ cube K, |cellpot B d| - ∑ d ∈ cube K, |cellpot B d| ≤ 22200 / ↑K ^ 4 - 22200 / ↑K ^ 4
  | base => simp
  | succ n hn ih =>
    --> ih : ∑ d ∈ cube n, |cellpot B d| - ∑ d ∈ cube K, |cellpot B d| ≤ 22200 / ↑K ^ 4 - 22200 / ↑n ^ 4
    --> ⊢ ∑ d ∈ cube (n + 1), |cellpot B d| - ∑ d ∈ cube K, |cellpot B d| ≤ 22200 / ↑K ^ 4 - 22200 / ↑(n + 1) ^ 4
    have h := sum_le_sum (s := cube (n + 1) \ cube n) fun d hd => cellpot_le hB (hK.trans hn) (mem_sdiff.1 hd).2
    --> h : ∑ i ∈ cube (n + 1) \ cube n, |cellpot B i| ≤ ∑ i ∈ cube (n + 1) \ cube n, 3409 / (↑n + 1) ^ 7
    rw [sum_sdiff_eq_sub (cube_mono n.le_succ), sum_sdiff_eq_sub (cube_mono n.le_succ)] at h
    --> h : ∑ x ∈ cube n.succ, |cellpot B x| - ∑ x ∈ cube n, |cellpot B x| ≤ ∑ x ∈ cube n.succ, 3409 / (↑n + 1) ^ 7 - ∑ x ∈ cube n, 3409 / (↑n + 1) ^ 7
    simp only [sum_const, nsmul_eq_mul, card_cube] at h; push_cast at h ⊢
    --> h : … ≤ (2 * (↑n + 1) + 1) ^ 3 * (3409 / (↑n + 1) ^ 7) - (2 * ↑n + 1) ^ 3 * (3409 / (↑n + 1) ^ 7)
    --> ⊢ ∑ d ∈ cube (n + 1), |cellpot B d| - ∑ d ∈ cube K, |cellpot B d| ≤ 22200 / ↑K ^ 4 - 22200 / (↑n + 1) ^ 4
    have h0 : (0 : ℝ) < n := by exact_mod_cast (by omega : 0 < n)
    have : 0 ≤ 22200 / (n : ℝ) ^ 4 - 22200 / (n + 1) ^ 4 - ((2 * (n + 1) + 1) ^ 3 - (2 * n + 1) ^ 3) * (3409 / (n + 1) ^ 7) := by
      field_simp; ring_nf; /-> ⊢ 0 ≤ 22200 + ↑n * 155400 + ↑n ^ 2 * 466200 + ↑n ^ 3 * 777000 + ↑n ^ 4 * 666166 + ↑n ^ 5 * 235968 + ↑n ^ 6 * 6984 -/ positivity
    linarith

def offs : Finset Z3 := {0, 1} ×ˢ {0, 1} ×ˢ {0, 1}
def sgn (n : Z3) : ℝ := if (n.1 + n.2.1 + n.2.2) % 2 = 0 then 1 else -1

lemma form_ge {B : ℕ} (hB : B ≤ 1) {n : Z3} (hn : n ≠ 0) :
    1 + 2 * B ≤ form B n ∧ ((n.1 + n.2.1 + n.2.2) % 2 = 0 → 2 + 2 * B ≤ form B n) := by
  by_cases h : 4 ≤ form B n
  --> h : 4 ≤ form B n
  · omega
  --> h : ¬4 ≤ form B n
  obtain ⟨a, b, c⟩ := n
  --> a b c : ℤ;  hn : (a, b, c) ≠ 0;  h : ¬4 ≤ form B (a, b, c)
  --> ⊢ 1 + 2 * ↑B ≤ form B (a, b, c) ∧ (((a, b, c).1 + (a, b, c).2.1 + (a, b, c).2.2) % 2 = 0 → 2 + 2 * ↑B ≤ form B (a, b, c))
  have h1 : a ^ 2 + b ^ 2 + c ^ 2 ≤ form B (a, b, c) := le_add_of_nonneg_right (by positivity)
  have h2 (a : ℤ) (h : a ^ 2 < 2 ^ 2) := abs_lt_of_sq_lt_sq' h (by norm_num)
  --> h2 : ∀ (a : ℤ), a ^ 2 < 2 ^ 2 → -2 < a ∧ a < 2
  obtain ⟨_, _⟩ := h2 a (by linarith [sq_nonneg b, sq_nonneg c])
  --> left✝ : -2 < a;  right✝ : a < 2
  obtain ⟨_, _⟩ := h2 b (by linarith [sq_nonneg a, sq_nonneg c])
  --> left✝ : -2 < b;  right✝ : b < 2
  obtain ⟨_, _⟩ := h2 c (by linarith [sq_nonneg b, sq_nonneg a])
  --> left✝ : -2 < c;  right✝ : c < 2
  clear h h1; revert hn
  --> ⊢ (a, b, c) ≠ 0 → …
  interval_cases B <;> interval_cases a <;> interval_cases b <;> interval_cases c <;> decide

lemma claim_cells {B : ℕ} (hB : B ≤ 1) (hm : 1 + |mismatch| ≤ √((2 + 2 * B) / (1 + 2 * B))) {b} (h : Claim b) (S : Finset Z3) :
    16 * S.card * b ≤ ∑ c ∈ S, ∑ c' ∈ S, cellpot B (c - c') := by
  obtain ⟨p, hp⟩ := exists_pos B
  --> p : Z3 →+ Space;  hp : ∀ (n : Z3), ‖p n‖ = √(↑(form B n) / (1 + 2 * ↑B))
  let e := (S ×ˢ offs).equivFin.symm
  let z (i : Z3 × Z3) : Z3 := i.1 + i.1 + i.2
  have sep (i j : Z3 × Z3) (hi : i.2 ∈ offs) (hj : j.2 ∈ offs) (ne : i ≠ j) :
      radius (sgn i.2) + radius (sgn j.2) ≤ ‖p (z i) - p (z j)‖ := by
    obtain ⟨h1, h2⟩ := form_ge hB (n := z i - z j) (by
      --> ⊢ z i - z j ≠ 0
      simp only [offs, mem_product, mem_insert, mem_singleton] at hi hj
      --> hi : (i.2.1 = 0 ∨ i.2.1 = 1) ∧ (i.2.2.1 = 0 ∨ i.2.2.1 = 1) ∧ (i.2.2.2 = 0 ∨ i.2.2.2 = 1)
      --> hj : (j.2.1 = 0 ∨ j.2.1 = 1) ∧ (j.2.2.1 = 0 ∨ j.2.2.1 = 1) ∧ (j.2.2.2 = 0 ∨ j.2.2.2 = 1)
      simp only [z, ne_eq, Prod.ext_iff, Prod.fst_sub, Prod.snd_sub, Prod.fst_add, Prod.snd_add, Prod.fst_zero, Prod.snd_zero] at ne ⊢
      --> ne : ¬((i.1.1 = j.1.1 ∧ i.1.2.1 = j.1.2.1 ∧ i.1.2.2 = j.1.2.2) ∧ i.2.1 = j.2.1 ∧ i.2.2.1 = j.2.2.1 ∧ i.2.2.2 = j.2.2.2)
      --> ⊢ ¬(i.1.1 + i.1.1 + i.2.1 - (j.1.1 + j.1.1 + j.2.1) = 0 ∧ i.1.2.1 + i.1.2.1 + i.2.2.1 - (j.1.2.1 + j.1.2.1 + j.2.2.1) = 0 ∧ i.1.2.2 + i.1.2.2 + i.2.2.2 - (j.1.2.2 + j.1.2.2 + j.2.2.2) = 0)
      omega)
    --> h1 : 1 + 2 * ↑B ≤ form B (z i - z j)
    --> h2 : ((z i - z j).1 + (z i - z j).2.1 + (z i - z j).2.2) % 2 = 0 → 2 + 2 * ↑B ≤ form B (z i - z j)
    rw [← map_sub, hp]
    --> ⊢ radius (sgn i.2) + radius (sgn j.2) ≤ √(↑(form B (z i - z j)) / (1 + 2 * ↑B))
    have g1 : 1 ≤ √(form B (z i - z j) / (1 + 2 * B)) := by
      rw [Real.one_le_sqrt, one_le_div (by positivity)]; /-> ⊢ 1 + 2 * ↑B ≤ ↑(form B (z i - z j)) -/ exact_mod_cast h1
    have g2 (h : (i.2.1 + i.2.2.1 + i.2.2.2) % 2 = (j.2.1 + j.2.2.1 + j.2.2.2) % 2) :
        1 + |mismatch| ≤ √(form B (z i - z j) / (1 + 2 * B)) := by
      refine hm.trans ?_; gcongr
      --> ⊢ 2 + 2 * ↑B ≤ ↑(form B (z i - z j))
      exact_mod_cast h2 (by simp only [z, Prod.fst_sub, Prod.snd_sub, Prod.fst_add, Prod.snd_add]; /-> ⊢ (i.1.1 + i.1.1 + i.2.1 - (j.1.1 + j.1.1 + j.2.1) + (i.1.2.1 + i.1.2.1 + i.2.2.1 - (j.1.2.1 + j.1.2.1 + j.2.2.1)) + (i.1.2.2 + i.1.2.2 + i.2.2.2 - (j.1.2.2 + j.1.2.2 + j.2.2.2))) % 2 = 0 -/ omega)
    unfold radius sgn; split_ifs
    --> h✝¹ : (i.2.1 + i.2.2.1 + i.2.2.2) % 2 = 0;  h✝ : (j.2.1 + j.2.2.1 + j.2.2.2) % 2 = 0
    --> ⊢ (1 - mismatch * 1) / 2 + (1 - mismatch * 1) / 2 ≤ √(↑(form B (z i - z j)) / (1 + 2 * ↑B))
    · linarith [g2 (by omega), neg_abs_le mismatch]
    --> h✝¹ : (i.2.1 + i.2.2.1 + i.2.2.2) % 2 = 0;  h✝ : ¬(j.2.1 + j.2.2.1 + j.2.2.2) % 2 = 0
    --> ⊢ (1 - mismatch * 1) / 2 + (1 - mismatch * -1) / 2 ≤ √(↑(form B (z i - z j)) / (1 + 2 * ↑B))
    · linarith
    --> h✝¹ : ¬(i.2.1 + i.2.2.1 + i.2.2.2) % 2 = 0;  h✝ : (j.2.1 + j.2.2.1 + j.2.2.2) % 2 = 0
    --> ⊢ (1 - mismatch * -1) / 2 + (1 - mismatch * 1) / 2 ≤ √(↑(form B (z i - z j)) / (1 + 2 * ↑B))
    · linarith
    --> h✝¹ : ¬(i.2.1 + i.2.2.1 + i.2.2.2) % 2 = 0;  h✝ : ¬(j.2.1 + j.2.2.1 + j.2.2.2) % 2 = 0
    --> ⊢ (1 - mismatch * -1) / 2 + (1 - mismatch * -1) / 2 ≤ √(↑(form B (z i - z j)) / (1 + 2 * ↑B))
    · linarith [g2 (by omega), le_abs_self mismatch]
  have h1 := h _ (fun i => sgn (e i).1.2) (fun i => p (z (e i))) (fun i => by unfold sgn; /-> i : Fin #(S ×ˢ offs)  ⊢ (if ((↑(e i)).2.1 + (↑(e i)).2.2.1 + (↑(e i)).2.2.2) % 2 = 0 then 1 else -1) = 1 ∨ (if ((↑(e i)).2.1 + (↑(e i)).2.2.1 + (↑(e i)).2.2.2) % 2 = 0 then 1 else -1) = -1 -/ split_ifs <;> simp)
    fun i j ne => sep _ _ (mem_product.1 (e i).2).2 (mem_product.1 (e j).2).2 (by simpa using ne)
  --> h1 : ↑(#(S ×ˢ offs)) * b ≤ energy (fun i => sgn (↑(e i)).2) fun i => p (z ↑(e i))
  have h2 := energy_eq (fun i => sgn (e i).1.2) (fun i => p (z (e i)))
  --> h2 : (2 * energy (fun i => sgn (↑(e i)).2) fun i => p (z ↑(e i))) = ∑ i, ∑ j, sgn (↑(e i)).2 * sgn (↑(e j)).2 / ‖p (z ↑(e i)) - p (z ↑(e j))‖
  have hs (f : Z3 × Z3 → ℝ) : ∑ i, f (e i) = ∑ c ∈ S, ∑ o ∈ offs, f (c, o) := by
    rw [e.sum_comp (fun i => f i), sum_coe_sort, sum_product]
  rw [hs fun i => ∑ j, sgn i.2 * sgn (e j).1.2 / ‖p (z i) - p (z (e j))‖] at h2
  --> h2 : … = ∑ c ∈ S, ∑ o ∈ offs, ∑ j, sgn (c, o).2 * sgn (↑(e j)).2 / ‖p (z (c, o)) - p (z ↑(e j))‖
  have h3 : ((S ×ˢ offs).card : ℝ) = S.card * 8 := by rw [card_product, show offs.card = 8 by decide]; /-> ⊢ ↑(#S * 8) = ↑(#S) * 8 -/ simp
  rw [h3] at h1
  --> h1 : ↑(#S) * 8 * b ≤ energy (fun i => sgn (↑(e i)).2) fun i => p (z ↑(e i))
  refine le_trans (by linarith) (h2.trans (sum_congr rfl fun c _ => ?_)).le
  --> c : Z3;  x✝ : c ∈ S
  --> ⊢ ∑ o ∈ offs, ∑ j, sgn (c, o).2 * sgn (↑(e j)).2 / ‖p (z (c, o)) - p (z ↑(e j))‖ = ∑ c' ∈ S, cellpot B (c - c')
  rw [sum_congr rfl fun o _ => hs fun j => sgn o * sgn j.2 / ‖p (z (c, o)) - p (z j)‖, sum_comm]
  --> ⊢ ∑ y ∈ S, ∑ x ∈ offs, ∑ o ∈ offs, sgn x * sgn (y, o).2 / ‖p (z (c, x)) - p (z (y, o))‖ = ∑ c' ∈ S, cellpot B (c - c')
  refine sum_congr rfl fun c' _ => ?_
  --> c' : Z3;  x✝ : c' ∈ S
  --> ⊢ ∑ x ∈ offs, ∑ o ∈ offs, sgn x * sgn (c', o).2 / ‖p (z (c, x)) - p (z (c', o))‖ = cellpot B (c - c')
  have hz (o o') : z (c, o) - z (c', o') = (c - c' + (c - c')) + (o - o') := by simp only [z]; /-> ⊢ c + c + o - (c' + c' + o') = c - c' + (c - c') + (o - o') -/ abel
  simp only [← map_sub, hz, div_eq_mul_one_div (_ * _), ← pot_eq hp, cellpot]
  --> ⊢ ∑ x ∈ offs, ∑ x_1 ∈ offs, sgn x * sgn x_1 * pot B (c - c' + (c - c') + (x - x_1)) = Dif (pot B) steps (c - c' + (c - c'))
  generalize c - c' + (c - c') = n
  --> n : Z3  ⊢ ∑ x ∈ offs, ∑ x_1 ∈ offs, sgn x * sgn x_1 * pot B (n + (x - x_1)) = Dif (pot B) steps n
  obtain ⟨a, b, c⟩ := n
  --> h : Claim b✝;  h1 : ↑(#S) * 8 * b✝ ≤ energy (fun i => sgn (↑(e i)).2) fun i => p (z ↑(e i))
  --> x✝¹ : c✝ ∈ S;  hz : ∀ (o o' : Z3), z (c✝, o) - z (c', o') = c✝ - c' + (c✝ - c') + (o - o');  a b c : ℤ
  --> ⊢ ∑ x ∈ offs, ∑ x_1 ∈ offs, sgn x * sgn x_1 * pot B ((a, b, c) + (x - x_1)) = Dif (pot B) steps (a, b, c)
  simp only [offs, sum_product, sum_pair (by decide : (0 : ℤ) ≠ 1), Dif, steps, Prod.mk_add_mk, Prod.mk_sub_mk, sgn]
  norm_num; ring

theorem not_claim {B K : ℕ} (hB : B ≤ 1) (hm : 1 + |mismatch| ≤ √((2 + 2 * B) / (1 + 2 * B))) (hK : 60 ≤ K) {b}
    (h : ∑ d ∈ cube K, cellpot B d + 22200 / K ^ 4 < 16 * b) : ¬Claim b := by
  intro hc
  --> hc : Claim b  ⊢ False
  set A := ∑ d ∈ cube K, |cellpot B d| with hA
  set S := ∑ d ∈ cube K, cellpot B d with hS
  set T : ℝ := 22200 / K ^ 4
  have hAS : 0 ≤ A - S := sub_nonneg.2 (sum_le_sum fun _ _ => le_abs_self _)
  obtain ⟨L, hL⟩ := exists_nat_gt (6 * K * (A - S) / (16 * b - S - T))
  --> L : ℕ;  hL : 6 * ↑K * (A - S) / (16 * b - S - T) < ↑L
  rw [div_lt_iff₀ (by linarith)] at hL
  --> hL : 6 * ↑K * (A - S) < ↑L * (16 * b - S - T)
  have h1 (c) (hc : c ∈ cube (L + K)) :
      ∑ c' ∈ cube (L + K), cellpot B (c - c') ≤ A + T - if c ∈ cube L then A - S else 0 := by
    rw [← sum_image (f := cellpot B) (g := fun c' => c - c') sub_right_injective.injOn]
    --> ⊢ ∑ x ∈ image (fun c' => c - c') (cube (L + K)), cellpot B x ≤ A + T - if c ∈ cube L then A - S else 0
    set D := image (fun c' => c - c') (cube (L + K))
    --> ⊢ ∑ x ∈ D, cellpot B x ≤ A + T - if c ∈ cube L then A - S else 0
    have h2 : ∑ d ∈ D, |cellpot B d| ≤ ∑ d ∈ cube (2 * (L + K)), |cellpot B d| := by
      refine sum_le_sum_of_subset_of_nonneg (image_subset_iff.2 fun c' => ?_) fun _ _ _ => abs_nonneg _
      --> c' : Z3  ⊢ c' ∈ cube (L + K) → c - c' ∈ cube (2 * (L + K))
      revert hc; simp only [mem_cube, Prod.fst_sub, Prod.snd_sub]; /-> hc : Claim b  ⊢ (long) -/ omega
    have h3 := (tail_le hB hK (by omega : K ≤ 2 * (L + K))).trans (sub_le_self _ (by positivity))
    --> h3 : ∑ d ∈ cube (2 * (L + K)), |cellpot B d| - ∑ d ∈ cube K, |cellpot B d| ≤ 22200 / ↑K ^ 4
    split_ifs with hl
    --> hl : c ∈ cube L  ⊢ ∑ x ∈ D, cellpot B x ≤ A + T - (A - S)
    · have h4 : ∑ d ∈ cube K, (|cellpot B d| - cellpot B d) ≤ ∑ d ∈ D, (|cellpot B d| - cellpot B d) := by
        refine sum_le_sum_of_subset_of_nonneg (fun d hd => mem_image.2 ⟨c - d, ?_, by abel⟩) fun _ _ _ => sub_nonneg.2 (le_abs_self _)
        --> d : Z3;  hd : d ∈ cube K  ⊢ c - d ∈ cube (L + K)
        revert hl hd; simp only [mem_cube, Prod.fst_sub, Prod.snd_sub]; /-> ⊢ (-↑L ≤ c.1 ∧ c.1 ≤ ↑L) ∧ (-↑L ≤ c.2.1 ∧ c.2.1 ≤ ↑L) ∧ -↑L ≤ c.2.2 ∧ c.2.2 ≤ ↑L → (-↑K ≤ d.1 ∧ d.1 ≤ ↑K) ∧ (-↑K ≤ d.2.1 ∧ d.2.1 ≤ ↑K) ∧ -↑K ≤ d.2.2 ∧ d.2.2 ≤ ↑K → (-↑(L + K) ≤ c.1 - d.1 ∧ c.1 - d.1 ≤ ↑(L + K)) ∧ (-↑(L + K) ≤ c.2.1 - d.2.1 ∧ c.2.1 - d.2.1 ≤ ↑(L + K)) ∧ -↑(L + K) ≤ c.2.2 - d.2.2 ∧ c.2.2 - d.2.2 ≤ ↑(L + K) -/ omega
      simp only [sum_sub_distrib] at h4; /-> h4 : ∑ x ∈ cube K, |cellpot B x| - ∑ x ∈ cube K, cellpot B x ≤ ∑ x ∈ D, |cellpot B x| - ∑ x ∈ D, cellpot B x -/ linarith
    --> hl : c ∉ cube L  ⊢ ∑ x ∈ D, cellpot B x ≤ A + T - 0
    · linarith [sum_le_sum (s := D) fun d _ => le_abs_self (cellpot B d)]
  have h2 := (claim_cells hB hm hc (cube (L + K))).trans (sum_le_sum h1)
  --> h2 : 16 * ↑(#(cube (L + K))) * b ≤ ∑ i ∈ cube (L + K), (A + T - if i ∈ cube L then A - S else 0)
  rw [sum_sub_distrib, sum_ite_mem, inter_eq_right.2 (cube_mono (by omega))] at h2
  --> h2 : 16 * ↑(#(cube (L + K))) * b ≤ ∑ x ∈ cube (L + K), (A + T) - ∑ i ∈ cube L, (A - S)
  simp only [sum_const, nsmul_eq_mul, card_cube] at h2; push_cast at h2
  --> h2 : 16 * (2 * (↑L + ↑K) + 1) ^ 3 * b ≤ (2 * (↑L + ↑K) + 1) ^ 3 * (A + T) - (2 * ↑L + 1) ^ 3 * (A - S)
  have h3 : 6 * K * (A - S) < (2 * (L + K) + 1) * (16 * b - S - T) :=
    hL.trans_le (mul_le_mul_of_nonneg_right (by linarith [L.cast_nonneg (α := ℝ), K.cast_nonneg (α := ℝ)]) (by linarith))
  linarith [mul_lt_mul_of_pos_left h3 (by positivity : (0 : ℝ) < (2 * (L + K) + 1) ^ 2),
    mul_nonneg hAS (by positivity : (0 : ℝ) ≤ 12 * (2 * L + 1) * K ^ 2 + 16 * K ^ 3)]
end Upper
end

/-! ## Polynomials given by their coefficients, and the bisection of boxes -/
noncomputable section
open Finset Numerics

def pv (D : ℕ) (C : ℕ → ℝ) (x : ℝ) : ℝ := ∑ d ∈ range D, C d * x ^ d
@[fun_prop] lemma pv_cont (D C) : Continuous (pv D C) := by unfold pv; fun_prop
lemma pv_zero (D C) : pv (D + 1) C 0 = C 0 := by simp [pv, sum_range_succ']

/-- `f` is the polynomial of degree below `D` with the coefficients `C`. -/
def Has (D : ℕ) (f : ℝ → ℝ) (C : ℕ → ℝ) : Prop := (∀ d, D ≤ d → C d = 0) ∧ ∀ x, HasSum (fun d => C d * x ^ d) (f x)

lemma shift_zero {a b i p} (h : i < p) : shift a b i p = 0 := by simp [shift, Nat.choose_eq_zero_of_lt h]
lemma shift_sum (a b x : ℝ) (i : ℕ) : (a + b * x) ^ i = ∑ p ∈ range (i + 1), shift a b i p * x ^ p := by
  rw [add_comm, add_pow]; exact sum_congr rfl fun _ _ => by unfold shift; ring

namespace Has
variable {D : ℕ} {f g : ℝ → ℝ} {C E : ℕ → ℝ}
lemma of (h : ∀ d, D ≤ d → C d = 0) : Has D (pv D C) C :=
  ⟨h, fun x => hasSum_sum_of_ne_finset_zero fun d hd => by rw [h d (by simpa using hd), zero_mul]⟩
lemma eq (h : Has D f C) (x) : pv D C x = f x := ((of h.1).2 x).unique (h.2 x)
lemma congr (h : Has D f C) (hf : ∀ x, f x = g x) (hc : ∀ d, C d = E d) : Has D g E := funext hf ▸ funext hc ▸ h
lemma add (h : Has D f C) (k : Has D g E) : Has D (fun x => f x + g x) fun d => C d + E d :=
  ⟨fun d hd => by simp [h.1 d hd, k.1 d hd], fun x => by simpa only [add_mul] using (h.2 x).add (k.2 x)⟩
lemma sub (h : Has D f C) (k : Has D g E) : Has D (fun x => f x - g x) fun d => C d - E d :=
  ⟨fun d hd => by simp [h.1 d hd, k.1 d hd], fun x => by simpa only [sub_mul] using (h.2 x).sub (k.2 x)⟩
lemma mul (h : Has D f C) (c : ℝ) : Has D (fun x => c * f x) fun d => c * C d :=
  ⟨fun d hd => by simp [h.1 d hd], fun x => by simpa only [mul_assoc] using (h.2 x).mul_left c⟩
lemma sum {n : ℕ} {f : ℕ → ℝ → ℝ} {C : ℕ → ℕ → ℝ} (h : ∀ i < n, Has D (f i) (C i)) :
    Has D (fun x => ∑ i ∈ range n, f i x) fun d => ∑ i ∈ range n, C i d :=
  ⟨fun d hd => sum_eq_zero fun i hi => (h i (mem_range.1 hi)).1 d hd,
    fun x => by simpa only [sum_mul] using hasSum_sum fun i hi => (h i (mem_range.1 hi)).2 x⟩
lemma pow (a b : ℝ) {i : ℕ} (h : i < D) : Has D (fun x => (a + b * x) ^ i) (shift a b i) :=
  ⟨fun d hd => shift_zero (by omega), fun x => by simp only [shift_sum]; /-> ⊢ HasSum (fun d => shift a b i d * x ^ d) (∑ d ∈ range (i + 1), shift a b i d * x ^ d) -/ exact (of (D := i + 1) fun _ => shift_zero).2 x⟩
lemma mono (c : ℝ) {k : ℕ} (h : k < D) : Has D (fun x => c * x ^ k) fun d => if d = k then c else 0 :=
  ⟨fun d hd => if_neg (by omega), fun x => by convert hasSum_ite_eq k (c * x ^ k) using 2; /-> ⊢ (fun d => if d = k then c else 0) x✝ * x ^ x✝ = if x✝ = k then c * x ^ k else 0 -/ grind⟩
lemma up {D' : ℕ} (h : Has D' f C) {k : ℕ} (hk : D' + k ≤ D) :
    Has D (fun x => f x * x ^ k) fun d => if d < k then 0 else C (d - k) := by
  refine ⟨fun d hd => by simp [h.1 (d - k) (by omega)], fun x => ?_⟩
  --> x : ℝ
  --> ⊢ HasSum (fun d => (fun d => if d < k then 0 else C (d - k)) d * x ^ d) ((fun x => f x * x ^ k) x)
  rw [← hasSum_nat_add_iff' k, sum_eq_zero fun i hi => by simp [mem_range.1 hi]]
  --> ⊢ HasSum (fun n => … (n + k) * x ^ (n + k)) ((fun x => f x * x ^ k) x - 0)
  simpa [pow_add, mul_assoc] using (h.2 x).mul_right (x ^ k)
lemma ite (h : Has D f C) (p : Prop) [Decidable p] : Has D (fun x => if p then f x else 0) fun d => if p then C d else 0 := by
  by_cases hp : p
  --> hp : p
  · simpa [hp] using h
  --> hp : ¬p
  · simpa [hp] using h.mul 0
end Has

lemma leg_has : ∀ l, Has (l + 1) (Leg l) (leg l)
  | 0 => (Has.mono 1 (k := 0) one_pos).congr (by simp [Leg]) fun d => by rw [leg]; /-> ⊢ (if d = 0 then 1 else 0) = if 0 < 2 then if d = 0 then 1 else 0 else (((2 * ↑0 - 1) * if d = 0 then 0 else leg (0 - 1) (d - 1)) - (↑0 - 1) * leg (0 - 2) d) / ↑0 -/ simp
  | 1 => (Has.mono 1 one_lt_two).congr (by simp [Leg]) fun d => by rw [leg]; /-> ⊢ (if d = 1 then 1 else 0) = if 1 < 2 then if d = 1 then 1 else 0 else (((2 * ↑1 - 1) * if d = 0 then 0 else leg (1 - 1) (d - 1)) - (↑1 - 1) * leg (1 - 2) d) / ↑1 -/ simp
  | l + 2 => by
    --> ⊢ Has (l + 2 + 1) (Leg (l + 2)) (leg (l + 2))
    refine (((((leg_has (l + 1)).up (k := 1) le_rfl).mul (2 * l + 3)).sub (((leg_has l).up (k := 0) (by omega)).mul (l + 1))).mul
      (l + 2)⁻¹).congr (fun x => by rw [Leg]; ring) fun d => ?_
    --> d : ℕ
    --> ⊢ (↑l + 2)⁻¹ * (((2 * ↑l + 3) * if d < 1 then 0 else leg (l + 1) (d - 1)) - (↑l + 1) * if d < 0 then 0 else leg l (d - 0)) = leg (l + 2) d
    rw [leg.eq_1 (l + 2)]; simp; /-> ⊢ (↑l + 2)⁻¹ * ((if d = 0 then 0 else (2 * ↑l + 3) * leg (l + 1) (d - 1)) - (↑l + 1) * leg l d) = ((if d = 0 then 0 else (2 * (↑l + 2) - 1) * leg (l + 1) (d - 1)) - (↑l + 2 - 1) * leg l d) / (↑l + 2) -/ split_ifs <;> ring
lemma leg_pv {l D : ℕ} (h : l < D) (z) : Leg l z = pv D (leg l) z := by
  simpa using (((leg_has l).up (k := 0) (D := D) h).eq z).symm

lemma unit_of {x h r : ℝ} (h1 : x - h ≤ r) (h2 : r ≤ x + h) : ∃ y, |y| ≤ 1 ∧ r = x + h * y := by
  rcases (by linarith : 0 ≤ h).eq_or_lt with rfl | pos
  --> h1 : x - 0 ≤ r;  h2 : r ≤ x + 0  ⊢ ∃ y, |y| ≤ 1 ∧ r = x + 0 * y
  · exact ⟨0, by simp, by linarith⟩
  --> pos : 0 < h
  · exact ⟨(r - x) / h, by rw [abs_le, le_div_iff₀ pos, div_le_iff₀ pos]; constructor <;> linarith, by field_simp; /-> ⊢ r = x + (r - x) -/ ring⟩
lemma le_abs_of {c m : ℝ} (h : |m| ≤ 1) : c * m ≤ |c| :=
  (le_abs_self _).trans (by rw [abs_mul]; /-> ⊢ |c| * |m| ≤ |c| -/ exact mul_le_of_le_one_right (abs_nonneg _) h)
lemma unit_pow {x : ℝ} (h : |x| ≤ 1) (n : ℕ) : |x ^ n| ≤ 1 := by rw [abs_pow]; exact pow_le_one₀ (abs_nonneg _) h
lemma unit_mul {x y : ℝ} (h : |x| ≤ 1) (k : |y| ≤ 1) : |x * y| ≤ 1 := by rw [abs_mul]; exact mul_le_one₀ h (abs_nonneg _) k

lemma bisect_ok {kind s t n : ℕ} (depth : ℕ) : ∀ x h, bisect depth kind s t n x h = 0 → ∀ r, x - h ≤ r → r ≤ x + h →
    pv 56 (line kind s t n) r ≤ 0 := by
  induction depth using Nat.strong_induction_on with | _ depth ih =>
  --> ih : ∀ m < depth, ∀ (x h : ℝ), bisect m kind s t n x h = 0 → ∀ (r : ℝ), x - h ≤ r → r ≤ x + h → pv 56 (line kind s t n) r ≤ 0
  intro x h H r h1 h2
  --> x h : ℝ;  H : bisect depth kind s t n x h = 0;  r : ℝ;  h1 : x - h ≤ r;  h2 : r ≤ x + h
  rw [bisect] at H; dsimp only at H
  --> H : (if h ^ 0 * ∑ e ∈ range 56, line kind s t n e * binom e 0 * x ^ (e - 0) + ∑ p ∈ range 55, |h ^ (p + 1) * ∑ e ∈ range 56, line kind s t n e * binom e (p + 1) * x ^ (e - (p + 1))| ≤ 0 then 0 else if depth = 0 then 1 else if bisect (depth - 1) kind s t n (x - h / 2) (h / 2) = 0 then bisect (depth - 1) kind s t n (x + h / 2) (h / 2) else 1) = 0
  split_ifs at H with k1 k2 k3
  --> k1 : h ^ 0 * ∑ e ∈ range 56, line kind s t n e * binom e 0 * x ^ (e - 0) + ∑ p ∈ range 55, |h ^ (p + 1) * ∑ e ∈ range 56, line kind s t n e * binom e (p + 1) * x ^ (e - (p + 1))| ≤ 0
  --> H : 0 = 0
  · obtain ⟨y, hy, rfl⟩ := unit_of h1 h2
    --> y : ℝ;  hy : |y| ≤ 1;  h1 : x - h ≤ x + h * y;  h2 : x + h * y ≤ x + h
    --> ⊢ pv 56 (line kind s t n) (x + h * y) ≤ 0
    refine le_trans ?_ k1
    --> ⊢ pv 56 (line kind s t n) (x + h * y) ≤ h ^ 0 * ∑ e ∈ range 56, line kind s t n e * binom e 0 * x ^ (e - 0) + ∑ p ∈ range 55, |h ^ (p + 1) * ∑ e ∈ range 56, line kind s t n e * binom e (p + 1) * x ^ (e - (p + 1))|
    trans ∑ p ∈ range 56, (h ^ p * ∑ e ∈ range 56, line kind s t n e * binom e p * x ^ (e - p)) * y ^ p
    --> ⊢ pv 56 (line kind s t n) (x + h * y) ≤ ∑ p ∈ range 56, (h ^ p * ∑ e ∈ range 56, line kind s t n e * binom e p * x ^ (e - p)) * y ^ p
    · simp only [mul_sum, sum_mul]; rw [sum_comm]
      --> ⊢ pv 56 (line kind s t n) (x + h * y) ≤ ∑ y_1 ∈ range 56, ∑ x_1 ∈ range 56, h ^ x_1 * (line kind s t n y_1 * binom y_1 x_1 * x ^ (y_1 - x_1)) * y ^ x_1
      refine (sum_congr rfl fun e he => ?_).le
      --> e : ℕ;  he : e ∈ range 56
      --> ⊢ line kind s t n e * (x + h * y) ^ e = ∑ x_1 ∈ range 56, h ^ x_1 * (line kind s t n e * binom e x_1 * x ^ (e - x_1)) * y ^ x_1
      rw [← (Has.pow x h (mem_range.1 he)).eq, pv, mul_sum]
      --> ⊢ ∑ i ∈ range 56, line kind s t n e * (shift x h e i * y ^ i) = …
      exact sum_congr rfl fun p _ => by unfold shift binom; /-> p : ℕ;  x✝ : p ∈ range 56  ⊢ line kind s t n e * (↑(e.choose p) * x ^ (e - p) * h ^ p * y ^ p) = h ^ p * (line kind s t n e * ↑(e.choose p) * x ^ (e - p)) * y ^ p -/ ring
    --> ⊢ ∑ p ∈ range 56, (h ^ p * ∑ e ∈ range 56, line kind s t n e * binom e p * x ^ (e - p)) * y ^ p ≤ …
    rw [sum_range_succ' _ 55, add_comm, pow_zero y, mul_one]
    --> ⊢ … + ∑ k ∈ range 55, (h ^ (k + 1) * ∑ e ∈ range 56, line kind s t n e * binom e (k + 1) * x ^ (e - (k + 1))) * y ^ (k + 1) ≤ h ^ 0 * ∑ e ∈ range 56, line kind s t n e * binom e 0 * x ^ (e - 0) + …
    exact add_le_add le_rfl (sum_le_sum fun p _ => le_abs_of (unit_pow hy _))
  --> k1 : ¬h ^ 0 * ∑ e ∈ range 56, line kind s t n e * binom e 0 * x ^ (e - 0) + ∑ p ∈ range 55, |h ^ (p + 1) * ∑ e ∈ range 56, line kind s t n e * binom e (p + 1) * x ^ (e - (p + 1))| ≤ 0
  --> k2 : ¬depth = 0;  k3 : bisect (depth - 1) kind s t n (x - h / 2) (h / 2) = 0
  --> H : bisect (depth - 1) kind s t n (x + h / 2) (h / 2) = 0
  · rcases le_total r x with k | k
    --> k : r ≤ x
    · exact ih _ (by omega) _ _ k3 r (by linarith) (by linarith)
    --> k : x ≤ r
    · exact ih _ (by omega) _ _ H r (by linarith) (by linarith)
lemma below_ok {kind s t n lo hi f} (H : below kind s t n lo hi = 0) (hf : Has 56 f (line kind s t n)) {r}
    (h1 : lo ≤ r) (h2 : r ≤ hi) : f r ≤ 0 :=
  hf.eq r ▸ bisect_ok _ _ _ H r (by linarith) (by linarith)

abbrev Coef := ℕ → ℕ → ℕ → ℝ
def layer (C : Coef) (d : ℕ) : ℝ := ∑ i ∈ range (d + 1), ∑ j ∈ range (d + 1 - i), C i j (d - i - j)
def ev (n : ℕ) (C : Coef) (x y z : ℝ) : ℝ := ∑ d ∈ range n, layer (fun i j k => C i j k * (x ^ i * y ^ j * z ^ k)) d
def rest (m n : ℕ) (C : Coef) : ℝ := ∑ d ∈ range (n - m), layer (fun i j k => |C i j k|) (m + d)
def rot (n h : ℕ) (C : Coef) : Coef := fun i j k => ∑ d ∈ range (n - i - j - k), halve h (k + d) k * C (k + d) i j
def quad3 (C : Coef) : ℝ :=
  quad (C 0 0 0) (C 1 0 0) (C 0 1 0) (C 0 0 1) (C 2 0 0) (C 0 2 0) (C 0 0 2) (C 1 1 0) (C 1 0 1) (C 0 1 1)

lemma layer_le {C E : Coef} {d} (h : ∀ i j k, i + j + k = d → C i j k ≤ E i j k) : layer C d ≤ layer E d :=
  sum_le_sum fun i hi => sum_le_sum fun j hj => h _ _ _ (by grind)
lemma ev_congr {n} {C E : Coef} (h : ∀ i j k, i + j + k < n → C i j k = E i j k) (x y z) : ev n C x y z = ev n E x y z :=
  sum_congr rfl fun d hd => sum_congr rfl fun i hi => sum_congr rfl fun j hj => by dsimp only; /-> ⊢ C i j (d - i - j) * (x ^ i * y ^ j * z ^ (d - i - j)) = E i j (d - i - j) * (x ^ i * y ^ j * z ^ (d - i - j)) -/ rw [h _ _ _ (by grind)]
lemma ev_add (n) (C E : Coef) (x y z) : ev n (fun i j k => C i j k + E i j k) x y z = ev n C x y z + ev n E x y z := by
  simp only [ev, layer, add_mul, sum_add_distrib]
lemma ev_sub (n) (C E : Coef) (x y z) : ev n (fun i j k => C i j k - E i j k) x y z = ev n C x y z - ev n E x y z := by
  simp only [ev, layer, sub_mul, sum_sub_distrib]
lemma ev_mul (n) (C : Coef) (c x y z) : ev n (fun i j k => c * C i j k) x y z = c * ev n C x y z := by
  simp only [ev, layer, mul_assoc, mul_sum]

lemma ev_rot (n h : ℕ) (C : Coef) (w x y : ℝ) : ev n C (h - 1 / 2 + 1 / 2 * w) x y = ev n (rot n h C) x y w := by
  simp only [ev, layer, rot, shift_sum, sum_mul, mul_sum]
  --> ⊢ ∑ d ∈ range n, ∑ x_1 ∈ range (d + 1), ∑ x_2 ∈ range (d + 1 - x_1), ∑ i ∈ range (x_1 + 1), C x_1 x_2 (d - x_1 - x_2) * (shift (↑h - 1 / 2) (1 / 2) x_1 i * w ^ i * x ^ x_2 * y ^ (d - x_1 - x_2)) = ∑ d ∈ range n, ∑ x_1 ∈ range (d + 1), ∑ j ∈ range (d + 1 - x_1), ∑ i ∈ range (n - x_1 - j - (d - x_1 - j)), halve h (d - x_1 - j + i) (d - x_1 - j) * C (d - x_1 - j + i) x_1 j * (x ^ x_1 * y ^ j * w ^ (d - x_1 - j))
  simp only [sum_sigma']
  refine sum_nbij' (fun ⟨d, i, j, k⟩ => ⟨d - i + k, j, d - i - j, i - k⟩) (fun ⟨d, i, j, e⟩ => ⟨d + e, d - i - j + e, i, d - i - j⟩) ?_ ?_ ?_ ?_ ?_
  --> ⊢ ∀ a ∈ (range n).sigma fun a => (range (a + 1)).sigma fun a_1 => (range (a + 1 - a_1)).sigma fun a => range (a_1 + 1), (match a with | ⟨d, ⟨i, ⟨j, k⟩⟩⟩ => ⟨d - i + k, ⟨j, ⟨d - i - j, i - k⟩⟩⟩) ∈ (range n).sigma fun a => (range (a + 1)).sigma fun a_2 => (range (a + 1 - a_2)).sigma fun a_3 => range (n - a_2 - a_3 - (a - a_2 - a_3))
  all_goals rintro ⟨d, i, j, k⟩; simp only [mem_sigma, mem_range, Sigma.mk.injEq, heq_eq_eq, true_and]
  --> d i j k : ℕ
  --> ⊢ d < n ∧ i < d + 1 ∧ j < d + 1 - i ∧ k < i + 1 → d - i + k < n ∧ j < d - i + k + 1 ∧ d - i - j < d - i + k + 1 - j ∧ i - k < n - j - (d - i - j) - (d - i + k - j - (d - i - j))
  any_goals omega
  --> d i j k : ℕ
  --> ⊢ d < n ∧ i < d + 1 ∧ j < d + 1 - i ∧ k < i + 1 → C i j (d - i - j) * (shift (↑h - 1 / 2) (1 / 2) i k * w ^ k * x ^ j * y ^ (d - i - j)) = halve h (d - i + k - j - (d - i - j) + (i - k)) (d - i + k - j - (d - i - j)) * C (d - i + k - j - (d - i - j) + (i - k)) j (d - i - j) * (x ^ j * y ^ (d - i - j) * w ^ (d - i + k - j - (d - i - j)))
  intro H
  --> H : d < n ∧ i < d + 1 ∧ j < d + 1 - i ∧ k < i + 1
  rw [show d - i + k - j - (d - i - j) = k by omega, show k + (i - k) = i by omega]; unfold halve; /-> ⊢ … = shift (↑h - 1 / 2) (1 / 2) i k * C i j (d - i - j) * (x ^ j * y ^ (d - i - j) * w ^ k) -/ ring

lemma ev_prod {n I J K : ℕ} (h : I + J + K < n) (a a' b b' c c' x y z : ℝ) :
    ev n (fun i j k => shift a a' I i * shift b b' J j * shift c c' K k) x y z =
      (a + a' * x) ^ I * (b + b' * y) ^ J * (c + c' * z) ^ K := by
  symm
  --> ⊢ … = ev n (fun i j k => shift a a' I i * shift b b' J j * shift c c' K k) x y z
  rw [mul_assoc]; simp only [ev, layer, shift_sum, sum_mul]; simp only [mul_sum]; simp only [sum_sigma']
  refine sum_of_injOn (fun ⟨i, j, k⟩ => ⟨i + j + k, i, j⟩) ?_ ?_ ?_ ?_
  --> ⊢ Set.InjOn (fun x => match x with | ⟨i, ⟨j, k⟩⟩ => ⟨i + j + k, ⟨i, j⟩⟩) ↑((range (I + 1)).sigma fun a => (range (J + 1)).sigma fun a => range (K + 1))
  · rintro ⟨i, j, k⟩ _ ⟨i', j', k'⟩ _; simp only [Sigma.mk.injEq, heq_eq_eq]; /-> i j k : ℕ;  a✝¹ : ⟨i, ⟨j, k⟩⟩ ∈ ↑((range (I + 1)).sigma fun a => (range (J + 1)).sigma fun a => range (K + 1));  i' j' k' : ℕ;  a✝ : ⟨i', ⟨j', k'⟩⟩ ∈ ↑((range (I + 1)).sigma fun a => (range (J + 1)).sigma fun a => range (K + 1))  ⊢ i + j + k = i' + j' + k' ∧ i = i' ∧ j = j' → i = i' ∧ j = j' ∧ k = k' -/ omega
  --> ⊢ Set.MapsTo (fun x => match x with | ⟨i, ⟨j, k⟩⟩ => ⟨i + j + k, ⟨i, j⟩⟩) ↑((range (I + 1)).sigma fun a => (range (J + 1)).sigma fun a => range (K + 1)) ↑((range n).sigma fun a => (range (a + 1)).sigma fun a_1 => range (a + 1 - a_1))
  · rintro ⟨i, j, k⟩; simp only [mem_coe, mem_sigma, mem_range]; /-> i j k : ℕ  ⊢ i < I + 1 ∧ j < J + 1 ∧ k < K + 1 → i + j + k < n ∧ i < i + j + k + 1 ∧ j < i + j + k + 1 - i -/ omega
  --> ⊢ ∀ i ∈ (range n).sigma fun a => (range (a + 1)).sigma fun a_1 => range (a + 1 - a_1), i ∉ (fun x => match x with | ⟨i, ⟨j, k⟩⟩ => ⟨i + j + k, ⟨i, j⟩⟩) '' ↑((range (I + 1)).sigma fun a => (range (J + 1)).sigma fun a => range (K + 1)) → shift a a' I i.snd.fst * shift b b' J i.snd.snd * shift c c' K (i.fst - i.snd.fst - i.snd.snd) * (x ^ i.snd.fst * y ^ i.snd.snd * z ^ (i.fst - i.snd.fst - i.snd.snd)) = 0
  · rintro ⟨d, i, j⟩ h1 h2
    --> d i j : ℕ
    --> h1 : ⟨d, ⟨i, j⟩⟩ ∈ (range n).sigma fun a => (range (a + 1)).sigma fun a_1 => range (a + 1 - a_1)
    --> h2 : ⟨d, ⟨i, j⟩⟩ ∉ (fun x => match x with | ⟨i, ⟨j, k⟩⟩ => ⟨i + j + k, ⟨i, j⟩⟩) '' ↑((range (I + 1)).sigma fun a => (range (J + 1)).sigma fun a => range (K + 1))
    --> ⊢ shift a a' I ⟨d, ⟨i, j⟩⟩.snd.fst * shift b b' J ⟨d, ⟨i, j⟩⟩.snd.snd * shift c c' K (⟨d, ⟨i, j⟩⟩.fst - ⟨d, ⟨i, j⟩⟩.snd.fst - ⟨d, ⟨i, j⟩⟩.snd.snd) * (x ^ ⟨d, ⟨i, j⟩⟩.snd.fst * y ^ ⟨d, ⟨i, j⟩⟩.snd.snd * z ^ (⟨d, ⟨i, j⟩⟩.fst - ⟨d, ⟨i, j⟩⟩.snd.fst - ⟨d, ⟨i, j⟩⟩.snd.snd)) = 0
    simp only [mem_sigma, mem_range] at h1
    --> h1 : d < n ∧ i < d + 1 ∧ j < d + 1 - i
    obtain H | H | H : I < i ∨ J < j ∨ K < d - i - j := by
      by_contra H
      --> H : ¬(I < i ∨ J < j ∨ K < d - i - j)  ⊢ False
      exact h2 ⟨⟨i, j, d - i - j⟩, by simp only [mem_coe, mem_sigma, mem_range]; omega, by simp; /-> ⊢ i + j + (d - i - j) = d -/ omega⟩
    all_goals simp [shift_zero H]
  · rintro ⟨i, j, k⟩ _; dsimp only; rw [show i + j + k - i - j = k by omega]; /-> i j k : ℕ;  a✝ : ⟨i, ⟨j, k⟩⟩ ∈ (range (I + 1)).sigma fun a => (range (J + 1)).sigma fun a => range (K + 1)  ⊢ shift a a' I i * x ^ i * (shift b b' J j * y ^ j * (shift c c' K k * z ^ k)) = … * (x ^ i * y ^ j * z ^ k) -/ ring

section
variable {x y z : ℝ} (hx : |x| ≤ 1) (hy : |y| ≤ 1) (hz : |z| ≤ 1)
include hx
lemma bend_ok (b c : ℝ) : b * x + c * x ^ 2 ≤ bend b c := by
  unfold bend; extract_lets d
  --> d : ℝ  ⊢ b * x + c * x ^ 2 ≤ b * b / (4 * d) + c + d + 1e-25
  have h1 : 0 < d := by positivity
  have h2 : 0 ≤ c + d := by simp only [d]; /-> ⊢ 0 ≤ c + (max (-c) (|b| / 2) + 1e-6 * |c| + 1e-25) -/ linarith [le_max_left (-c) (|b| / 2), abs_nonneg c]
  have h3 : b * x - d * x ^ 2 ≤ b * b / (4 * d) := by
    rw [le_div_iff₀ (by positivity)]; /-> ⊢ (b * x - d * x ^ 2) * (4 * d) ≤ b * b -/ linarith [sq_nonneg (b - 2 * d * x)]
  linarith [mul_le_of_le_one_right h2 ((sq_le_one_iff_abs_le_one x).2 hx)]

include hy hz
lemma ev_cut {m n} (h : m ≤ n) (C : Coef) : ev n C x y z ≤ ev m C x y z + rest m n C := by
  obtain ⟨k, rfl⟩ := Nat.exists_eq_add_of_le h
  --> k : ℕ;  h : m ≤ m + k  ⊢ ev (m + k) C x y z ≤ ev m C x y z + rest m (m + k) C
  rw [ev, sum_range_add, rest, Nat.add_sub_cancel_left]
  --> ⊢ ∑ x_1 ∈ range m, layer (fun i j k => C i j k * (x ^ i * y ^ j * z ^ k)) x_1 + ∑ x_1 ∈ range k, layer (fun i j k => C i j k * (x ^ i * y ^ j * z ^ k)) (m + x_1) ≤ ev m C x y z + ∑ d ∈ range k, layer (fun i j k => |C i j k|) (m + d)
  exact add_le_add le_rfl (sum_le_sum fun d _ => layer_le fun _ _ _ _ =>
    le_abs_of (unit_mul (unit_mul (unit_pow hx _) (unit_pow hy _)) (unit_pow hz _)))

lemma quad_ok (C : Coef) : ev 3 C x y z ≤ quad3 C := by
  simp [ev, layer, sum_range_succ, quad3, quad]
  --> ⊢ C 0 0 0 + (C 0 0 1 * z + C 0 1 0 * y + C 1 0 0 * x) + (C 0 0 2 * z ^ 2 + C 0 1 1 * (y * z) + C 0 2 0 * y ^ 2 + (C 1 0 1 * (x * z) + C 1 1 0 * (x * y)) + C 2 0 0 * x ^ 2) ≤ C 0 0 0 + bend (C 1 0 0) (C 2 0 0) + bend (C 0 1 0) (C 0 2 0) + bend (C 0 0 1) (C 0 0 2) + |C 1 1 0| + |C 1 0 1| + |C 0 1 1|
  linarith [bend_ok hx (C 1 0 0) (C 2 0 0), bend_ok hy (C 0 1 0) (C 0 2 0), bend_ok hz (C 0 0 1) (C 0 0 2),
    le_abs_of (c := C 1 1 0) (unit_mul hx hy), le_abs_of (c := C 1 0 1) (unit_mul hx hz), le_abs_of (c := C 0 1 1) (unit_mul hy hz)]

lemma taylor_mono (n I J K : ℕ) (w a a' b b' c c' : ℝ) :
    w * ((a + a' * x) ^ I * (b + b' * y) ^ J * (c + c' * z) ^ K) ≤
      ev n (fun i j k => w * (shift a a' I i * shift b b' J j * shift c c' K k)) x y z +
        |w| * ((|a| + |a'| * 40) ^ I * (|b| + |b'| * 40) ^ J * (|c| + |c'| * 40) ^ K) / 40 ^ n := by
  have h : I + J + K < n + (I + J + K + 1) := by omega
  rw [← ev_prod h, ← ev_prod h, ← ev_mul, ← ev_mul]
  --> ⊢ ev (n + (I + J + K + 1)) … x y z ≤ ev n (fun i j k => w * (shift a a' I i * shift b b' J j * shift c c' K k)) x y z + ev (n + (I + J + K + 1)) (fun i j k => |w| * (shift |a| |a'| I i * shift |b| |b'| J j * shift |c| |c'| K k)) 40 40 40 / 40 ^ n
  refine (ev_cut hx hy hz (n.le_add_right _) _).trans (add_le_add le_rfl ?_)
  --> ⊢ (rest n (n + (I + J + K + 1)) fun i j k => …) ≤ …
  have e (a b i p) : shift |a| |b| i p = |shift a b i p| := by simp [shift]
  simp only [e, ← abs_mul]
  --> ⊢ … ≤ ev (n + (I + J + K + 1)) (fun i j k => |w * (shift a a' I i * shift b b' J j * shift c c' K k)|) 40 40 40 / 40 ^ n
  rw [le_div_iff₀ (by positivity), ev, sum_range_add, rest, Nat.add_sub_cancel_left, sum_mul]
  --> ⊢ ∑ i ∈ range (I + J + K + 1), layer … (n + i) * 40 ^ n ≤ ∑ x ∈ range n, layer (fun i j k => |w * (shift a a' I i * shift b b' J j * shift c c' K k)| * (40 ^ i * 40 ^ j * 40 ^ k)) x + ∑ x ∈ range (I + J + K + 1), layer (fun i j k => |w * (shift a a' I i * shift b b' J j * shift c c' K k)| * (40 ^ i * 40 ^ j * 40 ^ k)) (n + x)
  refine le_add_of_nonneg_of_le (by unfold layer; positivity) (sum_le_sum fun d _ => ?_)
  --> d : ℕ;  x✝ : d ∈ range (I + J + K + 1)  ⊢ layer … (n + d) * 40 ^ n ≤ layer … (n + d)
  simp only [layer, sum_mul, ← pow_add]
  --> ⊢ ∑ x ∈ range (n + d + 1), ∑ i ∈ range (n + d + 1 - x), |w * (shift a a' I x * shift b b' J i * shift c c' K (n + d - x - i))| * 40 ^ n ≤ ∑ x ∈ range (n + d + 1), ∑ x_1 ∈ range (n + d + 1 - x), |w * (shift a a' I x * shift b b' J x_1 * shift c c' K (n + d - x - x_1))| * 40 ^ (x + x_1 + (n + d - x - x_1))
  gcongr with i hi j hj
  --> i : ℕ;  hi : i ∈ range (n + d + 1);  j : ℕ;  hj : j ∈ range (n + d + 1 - i)  ⊢ 1 ≤ 40
  · norm_num
  --> i : ℕ;  hi : i ∈ range (n + d + 1);  j : ℕ;  hj : j ∈ range (n + d + 1 - i)
  --> ⊢ n ≤ i + j + (n + d - i - j)
  · grind
end

def Neg3 (n : ℕ) (C : Coef) (e : ℝ) (G : Coef) : Prop :=
  ∀ x y z, |x| ≤ 1 → |y| ≤ 1 → |z| ≤ 1 → 0 ≤ ev 3 G x y z → ev n C x y z + e ≤ 0

lemma level_ok {n : ℕ} {C G : Coef} {e : ℝ} (m : ℕ) (e' top lam : ℝ) (P : Prop) (hm : m ≤ n) (hl : 0 ≤ lam)
    (he : e' = e + rest m n C) (ht : top = e' + rest 3 m C)
    (H : 3 ≤ m ∧ (quad3 C + top ≤ 0 ∨ quad3 G < 0 ∨ quad3 (fun i j k => C i j k + lam * G i j k) + top ≤ 0 ∨ P))
    (next : P → ∀ h < 2, Neg3 m (rot m h C) e' (rot 3 h G)) : Neg3 n C e G := by
  intro x y z hx hy hz hg
  --> x y z : ℝ;  hx : |x| ≤ 1;  hy : |y| ≤ 1;  hz : |z| ≤ 1;  hg : 0 ≤ ev 3 G x y z
  --> ⊢ ev n C x y z + e ≤ 0
  have h1 := ev_cut hx hy hz hm C
  --> h1 : ev n C x y z ≤ ev m C x y z + rest m n C
  have h2 := ev_cut hx hy hz H.1 C
  --> h2 : ev m C x y z ≤ ev 3 C x y z + rest 3 m C
  rcases H.2 with H | H | H | H
  --> H : quad3 C + top ≤ 0
  · linarith [quad_ok hx hy hz C]
  --> H : quad3 G < 0
  · linarith [quad_ok hx hy hz G]
  --> H : (quad3 fun i j k => C i j k + lam * G i j k) + top ≤ 0
  · have := quad_ok hx hy hz fun i j k => C i j k + lam * G i j k
    --> this : ev 3 (fun i j k => C i j k + lam * G i j k) x y z ≤ quad3 fun i j k => C i j k + lam * G i j k
    rw [ev_add, ev_mul] at this
    --> this : ev 3 C x y z + lam * ev 3 G x y z ≤ quad3 fun i j k => C i j k + lam * G i j k
    linarith [mul_nonneg hl hg]
  --> H : P
  · obtain ⟨h, hh, w, hw, rfl⟩ : ∃ h : ℕ, h < 2 ∧ ∃ w, |w| ≤ 1 ∧ x = h - 1 / 2 + 1 / 2 * w := by
      rw [abs_le] at hx
      --> hx : -1 ≤ x ∧ x ≤ 1
      rcases le_total x 0 with k | k
      --> k : x ≤ 0
      · exact ⟨0, two_pos, unit_of (by push_cast; linarith) (by push_cast; /-> ⊢ x ≤ 0 - 1 / 2 + 1 / 2 -/ linarith)⟩
      --> k : 0 ≤ x
      · exact ⟨1, one_lt_two, unit_of (by push_cast; linarith) (by push_cast; /-> ⊢ x ≤ 1 - 1 / 2 + 1 / 2 -/ linarith)⟩
    --> ⊢ ev n C (↑h - 1 / 2 + 1 / 2 * w) y z + e ≤ 0
    have := next H h hh y z w hy hz hw (by rwa [← ev_rot])
    --> this : ev m (rot m h C) y z w + e' ≤ 0
    rw [← ev_rot] at this; /-> this : ev m C (↑h - 1 / 2 + 1 / 2 * w) y z + e' ≤ 0 -/ linarith

lemma of_ite {p : Prop} {_ : Decidable p} (h : (if p then 0 else 1 : ℕ) = 0) : p := by simpa using h
end

/-! ## The three-point kernel is not positive on any triangle -/
noncomputable section
open Finset Numerics

def pv2 (G : ℕ → ℕ → ℝ) (a b : ℝ) : ℝ := ∑ i ∈ range 7, ∑ j ∈ range 7, G i j * (a ^ i * b ^ j)
def kval (G : Coef) (A B : ℕ) (a b z : ℝ) : ℝ := if A < nr ∧ B < nr then ∑ l ∈ range 16, pv2 (G l) a b * Leg l z else 0
def cosl (a b c : ℝ) : ℝ := (a ^ 2 + b ^ 2 - c ^ 2) / (2 * a * b)

lemma angular_ok {l} (hl : l < 16) {a b : ℝ} (ha : a ≠ 0) (hb : b ≠ 0) (c : ℝ) : (a * b) ^ 15 * Leg l (cosl a b c) =
    ∑ n ∈ range 16, ∑ e ∈ range (31 - 2 * n), angular l n e * (a ^ e * b ^ (30 - 2 * n - e) * c ^ (2 * n)) := by
  simp only [angular, sum_mul, leg_pv hl, pv, mul_sum]
  --> ⊢ ∑ i ∈ range 16, (a * b) ^ 15 * (leg l i * cosl a b c ^ i) = ∑ x ∈ range 16, ∑ e ∈ range (31 - 2 * x), ∑ x_1 ∈ range 16, ∑ i ∈ range (x_1 - x + 1), (if e = 15 - x_1 + 2 * i then leg l x_1 / ↑(2 ^ x_1) * binom x_1 x * (-1) ^ x * binom (x_1 - x) i else 0) * (a ^ e * b ^ (30 - 2 * x - e) * c ^ (2 * x))
  rw [sum_congr rfl fun n _ => sum_comm (s := range (31 - 2 * n)), sum_comm]
  --> ⊢ … = ∑ y ∈ range 16, ∑ x ∈ range 16, ∑ x_1 ∈ range (31 - 2 * x), ∑ i ∈ range (y - x + 1), (if x_1 = 15 - y + 2 * i then leg l y / ↑(2 ^ y) * binom y x * (-1) ^ x * binom (y - x) i else 0) * (a ^ x_1 * b ^ (30 - 2 * x - x_1) * c ^ (2 * x))
  refine sum_congr rfl fun k hk => ?_
  --> k : ℕ;  hk : k ∈ range 16
  --> ⊢ (a * b) ^ 15 * (leg l k * cosl a b c ^ k) = ∑ x ∈ range 16, ∑ x_1 ∈ range (31 - 2 * x), ∑ i ∈ range (k - x + 1), (if x_1 = 15 - k + 2 * i then leg l k / ↑(2 ^ k) * binom k x * (-1) ^ x * binom (k - x) i else 0) * …
  rw [mem_range] at hk
  --> hk : k < 16
  trans leg l k / 2 ^ k * (a * b) ^ (15 - k) * (a ^ 2 + b ^ 2 + -1 * c ^ 2) ^ k
  --> ⊢ … = leg l k / 2 ^ k * (a * b) ^ (15 - k) * (a ^ 2 + b ^ 2 + -1 * c ^ 2) ^ k
  · rw [← pow_sub_mul_pow (a * b) (by omega : k ≤ 15), cosl, div_pow, neg_one_mul, ← sub_eq_add_neg]
    --> ⊢ (a * b) ^ (15 - k) * (a * b) ^ k * (leg l k * ((a ^ 2 + b ^ 2 - c ^ 2) ^ k / (2 * a * b) ^ k)) = … * (a ^ 2 + b ^ 2 - c ^ 2) ^ k
    simp only [mul_pow]; /-> ⊢ a ^ (15 - k) * b ^ (15 - k) * (a ^ k * b ^ k) * (leg l k * ((a ^ 2 + b ^ 2 - c ^ 2) ^ k / (2 ^ k * a ^ k * b ^ k))) = leg l k / 2 ^ k * (a ^ (15 - k) * b ^ (15 - k)) * (a ^ 2 + b ^ 2 - c ^ 2) ^ k -/ field_simp
  --> ⊢ leg l k / 2 ^ k * (a * b) ^ (15 - k) * (a ^ 2 + b ^ 2 + -1 * c ^ 2) ^ k = …
  rw [← (Has.pow _ _ hk).eq, pv, mul_sum]
  --> ⊢ ∑ i ∈ range 16, … * (shift (a ^ 2 + b ^ 2) (-1) k i * (c ^ 2) ^ i) = …
  refine sum_congr rfl fun n _ => ?_
  --> n : ℕ;  x✝ : n ∈ range 16
  --> ⊢ … * (shift (a ^ 2 + b ^ 2) (-1) k n * (c ^ 2) ^ n) = ∑ x ∈ range (31 - 2 * n), ∑ i ∈ range (k - n + 1), (if x = 15 - k + 2 * i then leg l k / ↑(2 ^ k) * binom k n * (-1) ^ n * binom (k - n) i else 0) * (a ^ x * b ^ (30 - 2 * n - x) * c ^ (2 * n))
  rcases lt_or_ge k n with h | h
  --> h : k < n
  · simp [shift, binom, Nat.choose_eq_zero_of_lt h]
  --> h : n ≤ k
  rw [sum_comm]; simp only [shift, add_pow, mul_sum, sum_mul, ite_mul, zero_mul, sum_ite_eq']
  --> ⊢ ∑ i ∈ range (k - n + 1), … * (↑(k.choose n) * ((a ^ 2) ^ i * (b ^ 2) ^ (k - n - i) * ↑((k - n).choose i)) * (-1) ^ n * (c ^ 2) ^ n) = ∑ x ∈ range (k - n + 1), if 15 - k + 2 * x ∈ range (31 - 2 * n) then … * binom (k - n) x * (a ^ (15 - k + 2 * x) * b ^ (30 - 2 * n - (15 - k + 2 * x)) * c ^ (2 * n)) else 0
  refine sum_congr rfl fun m hm => ?_
  --> m : ℕ;  hm : m ∈ range (k - n + 1)
  --> ⊢ … * (↑(k.choose n) * ((a ^ 2) ^ m * (b ^ 2) ^ (k - n - m) * ↑((k - n).choose m)) * (-1) ^ n * (c ^ 2) ^ n) = if 15 - k + 2 * m ∈ range (31 - 2 * n) then … * binom (k - n) m * (a ^ (15 - k + 2 * m) * b ^ (30 - 2 * n - (15 - k + 2 * m)) * c ^ (2 * n)) else 0
  rw [mem_range] at hm
  --> hm : m < k - n + 1
  rw [if_pos (mem_range.2 (by omega)), show 30 - 2 * n - (15 - k + 2 * m) = 15 - k + 2 * (k - n - m) by omega]
  --> ⊢ … = … * (a ^ (15 - k + 2 * m) * b ^ (15 - k + 2 * (k - n - m)) * c ^ (2 * n))
  unfold binom; push_cast; /-> ⊢ … = leg l k / 2 ^ k * ↑(k.choose n) * (-1) ^ n * ↑((k - n).choose m) * … -/ ring

lemma regroup (E : ℕ) (F : ℕ → ℕ → ℝ) (g : ℕ → ℝ) :
    ∑ d ∈ range (E + 6), (∑ i ∈ range 7, if i ≤ d ∧ d - i < E then F (d - i) i else 0) * g d =
      ∑ e ∈ range E, ∑ i ∈ range 7, F e i * g (e + i) := by
  simp only [sum_mul, ite_mul, zero_mul]
  --> ⊢ (∑ x ∈ range (E + 6), ∑ x_1 ∈ range 7, if x_1 ≤ x ∧ x - x_1 < E then F (x - x_1) x_1 * g x else 0) = …
  rw [sum_comm, sum_comm (s := range E)]
  --> ⊢ (∑ y ∈ range 7, ∑ x ∈ range (E + 6), if y ≤ x ∧ x - y < E then F (x - y) y * g x else 0) = ∑ y ∈ range 7, ∑ x ∈ range E, F x y * g (x + y)
  refine sum_congr rfl fun i hi => ?_
  --> i : ℕ;  hi : i ∈ range 7
  --> ⊢ (∑ x ∈ range (E + 6), if i ≤ x ∧ x - i < E then F (x - i) i * g x else 0) = ∑ x ∈ range E, F x i * g (x + i)
  rw [← sum_filter]
  --> ⊢ ∑ a ∈ range (E + 6) with i ≤ a ∧ a - i < E, F (a - i) i * g a = ∑ x ∈ range E, F x i * g (x + i)
  refine sum_nbij' (· - i) (· + i) ?_ ?_ ?_ ?_ ?_ <;> simp only [mem_filter, mem_range] at hi ⊢ <;> intro d hd
  --> hi : i < 7;  d : ℕ;  hd : d < E + 6 ∧ i ≤ d ∧ d - i < E  ⊢ d - i < E
  any_goals omega
  --> hi : i < 7;  d : ℕ;  hd : d < E + 6 ∧ i ≤ d ∧ d - i < E
  --> ⊢ F (d - i) i * g d = F (d - i) i * g (d - i + i)
  rw [Nat.sub_add_cancel hd.2.1]

lemma ev_swap (n) (C : Coef) (x y z) : ev n (fun i j k => C i k j) x y z = ev n C x z y := by
  simp only [ev, layer, sum_sigma']
  refine sum_nbij' (fun ⟨d, i, j⟩ => ⟨d, i, d - i - j⟩) (fun ⟨d, i, j⟩ => ⟨d, i, d - i - j⟩) ?_ ?_ ?_ ?_ ?_
  --> ⊢ ∀ a ∈ (range n).sigma fun a => (range (a + 1)).sigma fun a_1 => range (a + 1 - a_1), (match a with | ⟨d, ⟨i, j⟩⟩ => ⟨d, ⟨i, d - i - j⟩⟩) ∈ (range n).sigma fun a => (range (a + 1)).sigma fun a_2 => range (a + 1 - a_2)
  all_goals rintro ⟨d, i, j⟩; simp only [mem_sigma, mem_range, Sigma.mk.injEq, heq_eq_eq, true_and]
  --> d i j : ℕ  ⊢ d < n ∧ i < d + 1 ∧ j < d + 1 - i → d < n ∧ i < d + 1 ∧ d - i - j < d + 1 - i
  any_goals omega
  --> d i j : ℕ
  --> ⊢ d < n ∧ i < d + 1 ∧ j < d + 1 - i → C i (d - i - j) j * (x ^ i * y ^ j * z ^ (d - i - j)) = C i (d - i - j) (d - i - (d - i - j)) * (x ^ i * z ^ (d - i - j) * y ^ (d - i - (d - i - j)))
  intro H; rw [show d - i - (d - i - j) = j by omega]; /-> H : d < n ∧ i < d + 1 ∧ j < d + 1 - i  ⊢ C i (d - i - j) j * (x ^ i * y ^ j * z ^ (d - i - j)) = C i (d - i - j) j * (x ^ i * z ^ (d - i - j) * y ^ j) -/ ring
lemma ev_cycle (n) (C : Coef) (x y z) : ev n (fun i j k => C j k i) x y z = ev n C y z x := by
  simp only [ev, layer, sum_sigma']
  refine sum_nbij' (fun ⟨d, i, j⟩ => ⟨d, j, d - i - j⟩) (fun ⟨d, i, j⟩ => ⟨d, d - i - j, i⟩) ?_ ?_ ?_ ?_ ?_
  --> ⊢ ∀ a ∈ (range n).sigma fun a => (range (a + 1)).sigma fun a_1 => range (a + 1 - a_1), (match a with | ⟨d, ⟨i, j⟩⟩ => ⟨d, ⟨j, d - i - j⟩⟩) ∈ (range n).sigma fun a => (range (a + 1)).sigma fun a_2 => range (a + 1 - a_2)
  all_goals rintro ⟨d, i, j⟩; simp only [mem_sigma, mem_range, Sigma.mk.injEq, heq_eq_eq, true_and, and_true]
  --> d i j : ℕ  ⊢ d < n ∧ i < d + 1 ∧ j < d + 1 - i → d < n ∧ j < d + 1 ∧ d - i - j < d + 1 - j
  any_goals omega
  --> d i j : ℕ
  --> ⊢ d < n ∧ i < d + 1 ∧ j < d + 1 - i → C j (d - i - j) i * (x ^ i * y ^ j * z ^ (d - i - j)) = C j (d - i - j) (d - j - (d - i - j)) * (y ^ j * z ^ (d - i - j) * x ^ (d - j - (d - i - j)))
  intro H; rw [show d - j - (d - i - j) = i by omega]; /-> H : d < n ∧ i < d + 1 ∧ j < d + 1 - i  ⊢ C j (d - i - j) i * (x ^ i * y ^ j * z ^ (d - i - j)) = C j (d - i - j) i * (y ^ j * z ^ (d - i - j) * x ^ i) -/ ring

def Near (n : ℕ) (x y z v : ℝ) (C : Coef) (e : ℝ) : Prop := v ≤ ev n C x y z + e / 40 ^ n
lemma Near.sum {n x y z} {v e : ℕ → ℝ} {C : ℕ → Coef} (m : ℕ) (h : ∀ p, Near n x y z (v p) (C p) (e p)) :
    Near n x y z (∑ p ∈ range m, v p) (fun i j k => ∑ p ∈ range m, C p i j k) (∑ p ∈ range m, e p) := by
  induction m with
  --> ⊢ Near n x y z (∑ p ∈ range 0, v p) (fun i j k => ∑ p ∈ range 0, C p i j k) (∑ p ∈ range 0, e p)
  | zero => simp [Near, ev, layer]
  --> ih : Near n x y z (∑ p ∈ range m, v p) (fun i j k => ∑ p ∈ range m, C p i j k) (∑ p ∈ range m, e p)
  --> ⊢ Near n x y z (∑ p ∈ range (m + 1), v p) (fun i j k => ∑ p ∈ range (m + 1), C p i j k) (∑ p ∈ range (m + 1), e p)
  | succ m ih => simp only [Near, sum_range_succ, ev_add, add_div] at *; /-> h : ∀ (p : ℕ), v p ≤ ev n (C p) x y z + e p / 40 ^ n;  ih : ∑ p ∈ range m, v p ≤ ev n (fun i j k => ∑ p ∈ range m, C p i j k) x y z + (∑ p ∈ range m, e p) / 40 ^ n  ⊢ ∑ p ∈ range m, v p + v m ≤ ev n (fun i j k => ∑ p ∈ range m, C p i j k) x y z + ev n (C m) x y z + ((∑ p ∈ range m, e p) / 40 ^ n + e m / 40 ^ n) -/ linarith [h m]

lemma taylor_ok {s t u A B n : ℕ} (C : ℕ) (hk : known s t u A B = 0) (hAB : A ≤ B) (hn : n ≤ order3) {x y z a b c : ℝ}
    (hx : |x| ≤ 1) (hy : |y| ≤ 1) (hz : |z| ≤ 1) (ha : a = mid A + half A * x) (hb : b = mid B + half B * y)
    (hc : c = mid C + half C * z) (a0 : a ≠ 0) (b0 : b ≠ 0) :
    (a * b * c) ^ 15 * kval (kernel s t u A B) A B a b (cosl a b c) ≤
      ev n (taylor s t u A B C) x y z + majorant s t u A B C / 40 ^ n := by
  by_cases hB : B < nr; swap
  --> hB : ¬B < nr
  · simp [kval, ev, layer, taylor, majorant, hB]
  --> hB : B < nr
  obtain ⟨k0, k1, k2, k3, k4⟩ := (of_ite hk).resolve_left (by omega)
  --> k0 : key (pid s t u A B) 0 = s;  k1 : key (pid s t u A B) 1 = t;  k2 : key (pid s t u A B) 2 = u
  --> k3 : key (pid s t u A B) 3 = A;  k4 : key (pid s t u A B) 4 = B
  unfold taylor majorant
  --> ⊢ … ≤ ev n (fun i j k => if B < nr then ∑ n ∈ range 16, Y3 (pid s t u A B) i j n * cellpow C (2 * n + 15) k else 0) x y z + (if B < nr then ∑ n ∈ range 16, wide (pid s t u A B) n * widepow C (2 * n + 15) else 0) / 40 ^ n
  generalize pid s t u A B = p at *
  --> p : ℕ;  k0 : key p 0 = s;  k1 : key p 1 = t;  k2 : key p 2 = u;  k3 : key p 3 = A;  k4 : key p 4 = B
  --> ⊢ … ≤ ev n (fun i j k => if B < nr then ∑ n ∈ range 16, Y3 p i j n * cellpow C (2 * n + 15) k else 0) x y z + (if B < nr then ∑ n ∈ range 16, wide p n * widepow C (2 * n + 15) else 0) / 40 ^ n
  simp only [kval, hB, hAB.trans_lt hB, and_self, if_true]
  --> ⊢ (a * b * c) ^ 15 * ∑ l ∈ range 16, pv2 (kernel s t u A B l) a b * Leg l (cosl a b c) ≤ ev n (fun i j k => …) x y z + (∑ n ∈ range 16, wide p n * widepow C (2 * n + 15)) / 40 ^ n
  have := Near.sum 16 fun m => Near.sum (31 - 2 * m) fun e => Near.sum 7 fun i => Near.sum 7 fun j =>
    (taylor_mono hx hy hz n (e + i) (30 - 2 * m - e + j) (2 * m + 15) (Y1 p m e i j) (mid A) (half A) (mid B) (half B) (mid C) (half C) :
      Near _ _ _ _ _ _ _)
  refine le_trans (le_of_eq ?_) (le_trans this (le_of_eq (congrArg₂ _ (ev_congr (fun I J K h => ?_) _ _ _) (congrArg (· / _) ?_))))
  --> ⊢ … = ∑ p_1 ∈ range 16, ∑ p_2 ∈ range (31 - 2 * p_1), ∑ p_3 ∈ range 7, ∑ p_4 ∈ range 7, Y1 p p_1 p_2 p_3 p_4 * ((mid A + half A * x) ^ (p_2 + p_3) * (mid B + half B * y) ^ (30 - 2 * p_1 - p_2 + p_4) * (mid C + half C * z) ^ (2 * p_1 + 15))
  · rw [← ha, ← hb, ← hc, mul_sum]
    --> ⊢ ∑ i ∈ range 16, (a * b * c) ^ 15 * (pv2 (kernel s t u A B i) a b * Leg i (cosl a b c)) = ∑ p_1 ∈ range 16, ∑ p_2 ∈ range (31 - 2 * p_1), ∑ p_3 ∈ range 7, ∑ p_4 ∈ range 7, Y1 p p_1 p_2 p_3 p_4 * (a ^ (p_2 + p_3) * b ^ (30 - 2 * p_1 - p_2 + p_4) * c ^ (2 * p_1 + 15))
    trans ∑ l ∈ range 16, (a * b) ^ 15 * Leg l (cosl a b c) * (c ^ 15 * pv2 (kernel s t u A B l) a b)
    --> ⊢ … = ∑ l ∈ range 16, (a * b) ^ 15 * Leg l (cosl a b c) * (c ^ 15 * pv2 (kernel s t u A B l) a b)
    · exact sum_congr rfl fun _ _ => by ring
    --> ⊢ ∑ l ∈ range 16, (a * b) ^ 15 * Leg l (cosl a b c) * (c ^ 15 * pv2 (kernel s t u A B l) a b) = …
    rw [sum_congr rfl fun l hl => by rw [angular_ok (mem_range.1 hl) a0 b0]]
    --> ⊢ ∑ l ∈ range 16, (∑ n ∈ range 16, ∑ e ∈ range (31 - 2 * n), angular l n e * (a ^ e * b ^ (30 - 2 * n - e) * c ^ (2 * n))) * … = …
    simp only [sum_mul]; simp only [pv2, mul_sum]
    --> ⊢ ∑ x ∈ range 16, ∑ x_1 ∈ range 16, ∑ x_2 ∈ range (31 - 2 * x_1), ∑ x_3 ∈ range 7, ∑ i ∈ range 7, angular x x_1 x_2 * (a ^ x_2 * b ^ (30 - 2 * x_1 - x_2) * c ^ (2 * x_1)) * (c ^ 15 * (kernel s t u A B x x_3 i * (a ^ x_3 * b ^ i))) = …
    refine sum_comm.trans (sum_congr rfl fun m _ => sum_comm.trans (sum_congr rfl fun e he =>
      sum_comm.trans (sum_congr rfl fun i _ => sum_comm.trans (sum_congr rfl fun j _ => ?_))))
    --> m : ℕ;  x✝² : m ∈ range 16;  e : ℕ;  he : e ∈ range (31 - 2 * m);  i : ℕ;  x✝¹ : i ∈ range 7;  j : ℕ
    --> x✝ : j ∈ range 7
    --> ⊢ ∑ x ∈ range 16, angular x m e * (a ^ e * b ^ (30 - 2 * m - e) * c ^ (2 * m)) * (c ^ 15 * (kernel s t u A B x i j * (a ^ i * b ^ j))) = Y1 p m e i j * (a ^ (e + i) * b ^ (30 - 2 * m - e + j) * c ^ (2 * m + 15))
    simp only [Y1, mem_range.1 he, if_true, Y0, k0, k1, k2, k3, k4, sum_mul]
    --> ⊢ … = ∑ i_1 ∈ range 16, angular i_1 m e * kernel s t u A B i_1 i j * …
    exact sum_congr rfl fun _ _ => by ring
  --> I J K : ℕ;  h : I + J + K < n
  --> ⊢ ∑ p_1 ∈ range 16, ∑ p_2 ∈ range (31 - 2 * p_1), ∑ p_3 ∈ range 7, ∑ p_4 ∈ range 7, Y1 p p_1 p_2 p_3 p_4 * (shift (mid A) (half A) (p_2 + p_3) I * shift (mid B) (half B) (30 - 2 * p_1 - p_2 + p_4) J * shift (mid C) (half C) (2 * p_1 + 15) K) = ∑ n ∈ range 16, Y3 p I J n * cellpow C (2 * n + 15) K
  · refine sum_congr rfl fun m hm => ?_
    --> m : ℕ;  hm : m ∈ range 16
    --> ⊢ ∑ p_1 ∈ range (31 - 2 * m), ∑ p_2 ∈ range 7, ∑ p_3 ∈ range 7, Y1 p m p_1 p_2 p_3 * (shift (mid A) (half A) (p_1 + p_2) I * shift (mid B) (half B) (30 - 2 * m - p_1 + p_3) J * shift (mid C) (half C) (2 * m + 15) K) = Y3 p I J m * cellpow C (2 * m + 15) K
    simp only [Y3, (by omega : I + J < order3), if_true, Y2, k3, k4]
    --> ⊢ … = (∑ x ∈ range (37 - 2 * m), (∑ x_1 ∈ range 7, if x_1 ≤ x ∧ x - x_1 < 31 - 2 * m then ∑ x_2 ∈ range 7, Y1 p m (x - x_1) x_1 x_2 * cellpow B (30 - 2 * m - (x - x_1) + x_2) J else 0) * cellpow A x I) * cellpow C (2 * m + 15) K
    rw [show 37 - 2 * m = 31 - 2 * m + 6 by have := mem_range.1 hm; /-> this : m < 16 -/ omega,
      regroup _ fun e i => ∑ j ∈ range 7, Y1 p m e i j * cellpow B (30 - 2 * m - e + j) J]
    --> ⊢ … = (∑ e ∈ range (31 - 2 * m), ∑ i ∈ range 7, (∑ j ∈ range 7, Y1 p m e i j * cellpow B (30 - 2 * m - e + j) J) * cellpow A (e + i) I) * cellpow C (2 * m + 15) K
    simp only [sum_mul, cellpow]
    --> ⊢ … = ∑ x ∈ range (31 - 2 * m), ∑ x_1 ∈ range 7, ∑ i ∈ range 7, Y1 p m x x_1 i * shift (mid B) (half B) (30 - 2 * m - x + i) J * shift (mid A) (half A) (x + x_1) I * shift (mid C) (half C) (2 * m + 15) K
    exact sum_congr rfl fun _ _ => sum_congr rfl fun _ _ => sum_congr rfl fun _ _ => by ring
  --> ⊢ ∑ p_1 ∈ range 16, ∑ p_2 ∈ range (31 - 2 * p_1), ∑ p_3 ∈ range 7, ∑ p_4 ∈ range 7, |Y1 p p_1 p_2 p_3 p_4| * ((|mid A| + |half A| * 40) ^ (p_2 + p_3) * (|mid B| + |half B| * 40) ^ (30 - 2 * p_1 - p_2 + p_4) * (|mid C| + |half C| * 40) ^ (2 * p_1 + 15)) = ∑ n ∈ range 16, wide p n * widepow C (2 * n + 15)
  · simp only [wide, widepow, k3, k4, sum_mul, mul_comm (40 : ℝ), mul_assoc]

abbrev Search := ℝ → ℕ → Coef → ℝ → Coef → ℕ
def Sound (L : Search) : Prop := ∀ floor n C e G, L floor n C e G = 0 → Neg3 n C e G

section
open Lean Meta
def skipLets : ℕ → Expr → Expr
  | 0, e => e.consumeMData
  | n + 1, e => skipLets n e.consumeMData.letBody!
def underLets (f : Expr → Expr) : ℕ → Expr → Expr
  | 0, e => f e.consumeMData
  | n + 1, e => let e := e.consumeMData; e.updateLetE! e.letType! e.letValue! (underLets f n e.letBody!)
/-- The text of each level of `Numerics.triangle`, as a function of what the level above hands it. -/
def levelTexts : MetaM (Array Expr) := do
  lambdaTelescope (← getConstInfo ``Numerics.triangle).value! fun _ body =>
  forallTelescopeReducing (mkConst ``Search) fun x _ => do
    let mut e := (skipLets 6 body).instantiate #[x[4]!, x[2]!, x[3]!, x[1]!, x[0]!, x[0]!]
    let mut out := #[← mkLambdaFVars x e]
    while (skipLets 6 e).isLet do
      e := (skipLets 2 (skipLets 6 e).letValue!.consumeMData.bindingBody!).instantiate #[x[4]!, x[2]!, x[0]!, x[0]!, x[0]!, x[3]!, x[1]!]
      out := out.push (← mkLambdaFVars x e)
    return out
def nameText (name : Name) (value : Expr) : MetaM Unit := do
  addDecl (.defnDecl { name, value, type := ← inferType value, levelParams := [], safety := .safe, hints := .regular 1000 })

-- `wholeSearch` is the whole bisection, `lastLevel` its last level, and `oneLevel L` one level with `L` below it.
run_meta do
  let L ← levelTexts
  nameText `wholeSearch L[0]!
  nameText `lastLevel L.back!
  withLocalDeclD `L (mkConst ``Search) fun next => lambdaTelescope L[0]! fun x body => do
    nameText `oneLevel (← mkLambdaFVars (#[next] ++ x) (underLets (fun e =>
      let f := e.letValue!.consumeMData
      e.updateLetE! e.letType! (f.updateLambdaE! f.bindingDomain!
        (underLets (fun _ => mkAppN next #[x[0]!, .bvar 6, .bvar 1, .bvar 5, .bvar 0]) 2 f.bindingBody!)) e.letBody!) 6 body))
  lambdaTelescope (← getConstInfo ``Numerics.triangle).value! fun x body => do
    let lhs := mkAppN (mkConst ``Numerics.triangle) x
    let rhs := underLets (fun _ => mkAppN (mkConst `wholeSearch) #[.bvar 5, .bvar 3, .bvar 1, .bvar 2, .bvar 0]) 6 body
    addDecl (.thmDecl { name := `triangle_eq, levelParams := [], type := ← mkForallFVars x (← mkEq lhs rhs), value := ← mkLambdaFVars x (← mkEqRefl lhs) })
end

lemma last_sound : Sound lastLevel := by
  intro floor n C e G H
  --> floor : ℝ;  n : ℕ;  C : Coef;  e : ℝ;  G : Coef;  H : lastLevel floor n C e G = 0  ⊢ Neg3 n C e G
  delta lastLevel at H
  extract_lets -underBinder +onlyGivenNames -merge A tol m e' top lam at H
  --> A : ℕ → ℝ;  tol : ℝ;  m : ℕ;  e' top lam : ℝ
  exact level_ok m e' top lam False (Nat.sub_le _ _) (le_max_left _ _) rfl rfl
    ((of_ite H).imp_right (Or.imp_right (Or.imp_right Or.inl))) False.elim
lemma one_sound (L : Search) (hL : Sound L) : Sound (oneLevel L) := by
  intro floor n C e G H
  --> floor : ℝ;  n : ℕ;  C : Coef;  e : ℝ;  G : Coef;  H : oneLevel L floor n C e G = 0  ⊢ Neg3 n C e G
  delta oneLevel at H
  extract_lets -underBinder +onlyGivenNames -merge A tol m e' top lam f at H
  --> A : ℕ → ℝ;  tol : ℝ;  m : ℕ;  e' top lam : ℝ;  f : ℕ → ℕ
  exact level_ok m e' top lam (∀ h < 2, f h = 0) (Nat.sub_le _ _) (le_max_left _ _) rfl rfl (of_ite H) fun K h hh => hL _ _ _ _ _ (K h hh)

open Lean in
run_meta do
  let value := ((← levelTexts).toList.drop 1).foldr (mkApp2 (mkConst ``one_sound)) (mkConst ``last_sound)
  addDecl (.thmDecl { name := `whole_sound, levelParams := [], type := mkApp (mkConst ``Sound) (mkConst ``wholeSearch), value })

theorem triangle_ok {s t u A B C : ℕ} (k1 : known s t u A B = 0) (k2 : known ((s + t) % nk) t ((t + u) % 2) A C = 0)
    (k3 : known ((s + u) % nk) u ((t + u) % 2) B C = 0) (H : triangle s t u A B C = 0) (hAB : A ≤ B) (hBC : B ≤ C) {a b c : ℝ}
    (ha : edge A ≤ a ∧ a ≤ edge (A + 1)) (hb : edge B ≤ b ∧ b ≤ edge (B + 1)) (hc : edge C ≤ c ∧ c ≤ edge (C + 1))
    (a0 : 0 < a) (b0 : 0 < b) (c0 : 0 < c) (tri : (b - c) ^ 2 ≤ a ^ 2) :
    kval (kernel s t u A B) A B a b (cosl a b c) + kval (kernel ((s + t) % nk) t ((t + u) % 2) A C) A C a c (cosl a c b) +
      kval (kernel ((s + u) % nk) u ((t + u) % 2) B C) B C b c (cosl b c a) ≤ 0 := by
  rw [triangle_eq] at H
  extract_lets -underBinder +onlyGivenNames -merge floor big order error C0 G0 at H
  --> floor big : ℝ;  order : ℕ;  error : ℝ;  C0 G0 : ℕ → ℕ → ℕ → ℝ
  --> H : wholeSearch floor order C0 error G0 = 0
  have main : Neg3 order C0 error G0 := whole_sound floor order C0 error G0 H
  clear H
  have loc {A a} (h : edge A ≤ a ∧ a ≤ edge (A + 1)) : ∃ x, |x| ≤ 1 ∧ a = mid A + half A * x :=
    unit_of (by unfold mid half; linarith) (by unfold mid half; /-> k1 : known s t u A✝ B = 0;  k2 : known ((s + t) % nk) t ((t + u) % 2) A✝ C = 0;  hAB : A✝ ≤ B;  ha : edge A✝ ≤ a✝ ∧ a✝ ≤ edge (A✝ + 1);  a0 : 0 < a✝;  tri : (b - c) ^ 2 ≤ a✝ ^ 2;  h : edge A ≤ a ∧ a ≤ edge (A + 1)  ⊢ a ≤ (edge A + edge (A + 1)) / 2 + (edge (A + 1) - edge A) / 2 -/ linarith)
  obtain ⟨x, hx, ea⟩ := loc ha
  --> x : ℝ;  hx : |x| ≤ 1;  ea : a = mid A + half A * x
  obtain ⟨y, hy, eb⟩ := loc hb
  --> y : ℝ;  hy : |y| ≤ 1;  eb : b = mid B + half B * y
  obtain ⟨z, hz, ec⟩ := loc hc
  --> z : ℝ;  hz : |z| ≤ 1;  ec : c = mid C + half C * z
  have hn : order ≤ order3 := Nat.sub_le _ _
  have h0 := main x y z hx hy hz (by
    --> ⊢ 0 ≤ ev 3 G0 x y z
    simp only [G0, ev_add, ev_sub, ev_mul, cellpow]
    rw [ev_prod (by norm_num), ev_prod (by norm_num), ev_prod (by norm_num), ev_prod (by norm_num), ← ea, ← eb, ← ec]; /-> ⊢ 0 ≤ a ^ 2 * b ^ 0 * c ^ 0 - a ^ 0 * b ^ 2 * c ^ 0 - a ^ 0 * b ^ 0 * c ^ 2 + 2 * (a ^ 0 * b ^ 1 * c ^ 1) -/ linarith)
  --> h0 : ev order C0 x y z + error ≤ 0
  have h1 := taylor_ok C k1 hAB hn hx hy hz ea eb ec a0.ne' b0.ne'
  --> h1 : (a * b * c) ^ 15 * kval (kernel s t u A B) A B a b (cosl a b c) ≤ ev order (taylor s t u A B C) x y z + majorant s t u A B C / 40 ^ order
  have h2 := taylor_ok B k2 (hAB.trans hBC) hn hx hz hy ea ec eb a0.ne' c0.ne'
  --> h2 : (a * c * b) ^ 15 * kval (kernel ((s + t) % nk) t ((t + u) % 2) A C) A C a c (cosl a c b) ≤ ev order (taylor ((s + t) % nk) t ((t + u) % 2) A C B) x z y + majorant ((s + t) % nk) t ((t + u) % 2) A C B / 40 ^ order
  have h3 := taylor_ok A k3 hBC hn hy hz hx eb ec ea b0.ne' c0.ne'
  --> h3 : (b * c * a) ^ 15 * kval (kernel ((s + u) % nk) u ((t + u) % 2) B C) B C b c (cosl b c a) ≤ ev order (taylor ((s + u) % nk) u ((t + u) % 2) B C A) y z x + majorant ((s + u) % nk) u ((t + u) % 2) B C A / 40 ^ order
  rw [← ev_swap] at h2; rw [← ev_cycle] at h3
  --> h2 : … ≤ ev order (fun i j k => taylor ((s + t) % nk) t ((t + u) % 2) A C B i k j) x y z + …
  --> h3 : … ≤ ev order (fun i j k => taylor ((s + u) % nk) u ((t + u) % 2) B C A j k i) x y z + …
  rw [ev_congr (C := C0) fun i j k h => if_pos h] at h0
  --> h0 : ev order (fun i j k => taylor s t u A B C i j k + taylor ((s + t) % nk) t ((t + u) % 2) A C B i k j + taylor ((s + u) % nk) u ((t + u) % 2) B C A j k i) x y z + error ≤ 0
  simp only [ev_add, error, big, add_div] at h0
  --> h0 : ev order (taylor s t u A B C) x y z + ev order (fun i j k => …) x y z + ev order (fun i j k => …) x y z + (majorant s t u A B C / 40 ^ order + majorant ((s + t) % nk) t ((t + u) % 2) A C B / 40 ^ order + majorant ((s + u) % nk) u ((t + u) % 2) B C A / 40 ^ order) ≤ 0
  refine le_of_mul_le_mul_left ?_ (by positivity : 0 < (a * b * c) ^ 15)
  --> ⊢ (a * b * c) ^ 15 * (… + …) ≤ (a * b * c) ^ 15 * 0
  linarith only [h0, h1, h2, h3]
end

/-! ## The star inequality -/
noncomputable section
open Finset Numerics
open scoped RealInnerProductSpace ComplexConjugate

abbrev Fn6 := ℝ → ℝ → ℝ → ℝ → ℝ → ℝ → ℝ
def mono6 (a b c d e f : ℕ) : Fn6 := fun z0 z1 z2 z3 z4 z5 => z0 ^ a * z1 ^ b * z2 ^ c * z3 ^ d * z4 ^ e * z5 ^ f

/-- A finite set of directions. -/
structure Dirs where
  N : ℕ
  S : Finset (Fin N)
  u : Fin N → Space
  unit : ∀ i, ‖u i‖ = 1

lemma erase_swap {N} (S : Finset (Fin N)) (F : Fin N → Fin N → ℝ) :
    ∑ i ∈ S, ∑ j ∈ S.erase i, F i j = ∑ i ∈ S, ∑ j ∈ S.erase i, F j i := sum_comm' (by grind)
lemma erase_diag {N} (S : Finset (Fin N)) (F : Fin N → Fin N → ℝ) :
    ∑ i ∈ S, ∑ j ∈ S.erase i, F i j = ∑ i ∈ S, ∑ j ∈ S, F i j - ∑ i ∈ S, F i i := by
  rw [← sum_sub_distrib]; /-> ⊢ ∑ i ∈ S, ∑ j ∈ S.erase i, F i j = ∑ x ∈ S, (∑ j ∈ S, F x j - F x x) -/ exact sum_congr rfl fun i hi => sum_erase_eq_sub hi
lemma Leg_psd' {ι : Type} (S : Finset ι) {l : ℕ} (hl : l < 16) (y : ι → Space) (hy : ∀ i, ‖y i‖ = 1) (c : ι → ℝ) :
    0 ≤ ∑ j ∈ S, ∑ k ∈ S, c j * c k * Leg l ⟪y j, y k⟫ := by
  simp only [← sum_coe_sort S]; /-> ⊢ 0 ≤ ∑ i, ∑ i_1, c ↑i * c ↑i_1 * Leg l ⟪y ↑i, y ↑i_1⟫ -/ exact Leg_psd hl (fun i : S => y i) (fun i => hy i) fun i => c i

def mul1 (f : ℕ) (zm z : ℝ) : ℝ := if f = 0 then 1 else if f = 1 then zm - z else if f = 2 then 1 + z else (zm - z) * (1 + z)
def mul2 (f : ℕ) (zm : ℝ) : Fn6 := fun z0 z1 z2 z3 z4 z5 =>
  if f < 2 then mul1 f zm z0 else if f = 2 then z5 * (1 - z0 ^ 2) - z1 * z2 - z3 * z4 + z0 * (z1 * z4 + z2 * z3)
  else Cheb (f - 2) (z5 - z1 * z2) ((1 - z1 ^ 2) * (1 - z2 ^ 2))
lemma mul1_nonneg (f) {zm z : ℝ} (h : z ≤ zm) (k : |z| ≤ 1) : 0 ≤ mul1 f zm z := by
  rw [abs_le] at k; unfold mul1; /-> k : -1 ≤ z ∧ z ≤ 1  ⊢ 0 ≤ if f = 0 then 1 else if f = 1 then zm - z else if f = 2 then 1 + z else (zm - z) * (1 + z) -/ split_ifs <;> nlinarith

lemma gram_sum (c f : ℕ) (X Y : ℕ → ℝ) : ∑ a ∈ range (famsize f), ∑ b ∈ range (famsize f), gram c f a b * (X a * Y b) =
    ∑ r ∈ range (famrank c f), (∑ a ∈ range (famsize f), famdata (famstart c f + r * famsize f + a) * X a) *
      ∑ a ∈ range (famsize f), famdata (famstart c f + r * famsize f + a) * Y a := by
  simp only [sum_mul_sum]
  --> ⊢ … = ∑ x ∈ range (famrank c f), ∑ i ∈ range (famsize f), ∑ j ∈ range (famsize f), famdata (famstart c f + x * famsize f + i) * X i * (famdata (famstart c f + x * famsize f + j) * Y j)
  refine (sum_comm.trans (sum_congr rfl fun a ha => sum_comm.trans (sum_congr rfl fun b hb => ?_))).symm
  --> a : ℕ;  ha : a ∈ range (famsize f);  b : ℕ;  hb : b ∈ range (famsize f)
  --> ⊢ ∑ x ∈ range (famrank c f), famdata (famstart c f + x * famsize f + a) * X a * (famdata (famstart c f + x * famsize f + b) * Y b) = gram c f a b * (X a * Y b)
  simp only [gram, mem_range.1 ha, mem_range.1 hb, and_self, if_true, sum_mul]
  --> ⊢ … = ∑ i ∈ range (famrank c f), famdata (famstart c f + i * famsize f + a) * famdata (famstart c f + i * famsize f + b) * (X a * Y b)
  exact sum_congr rfl fun _ _ => by ring

lemma leg_parity : ∀ l d, (l + d) % 2 = 1 → leg l d = 0 := by
  intro l
  --> l : ℕ  ⊢ ∀ (d : ℕ), (l + d) % 2 = 1 → leg l d = 0
  induction l using Nat.strong_induction_on with | _ l ih =>
  --> ih : ∀ m < l, ∀ (d : ℕ), (m + d) % 2 = 1 → leg m d = 0
  intro d h
  --> d : ℕ;  h : (l + d) % 2 = 1
  rw [leg]; split_ifs with h1 h2 h3
  --> h1 : l < 2;  h2 : d = l  ⊢ 1 = 0
  · omega
  --> h1 : l < 2;  h2 : ¬d = l  ⊢ 0 = 0
  · rfl
  --> h1 : ¬l < 2;  h3 : d = 0  ⊢ ((2 * ↑l - 1) * 0 - (↑l - 1) * leg (l - 2) d) / ↑l = 0
  · simp [ih (l - 2) (by omega) d (by omega)]
  --> h1 : ¬l < 2;  h3 : ¬d = 0  ⊢ ((2 * ↑l - 1) * leg (l - 1) (d - 1) - (↑l - 1) * leg (l - 2) d) / ↑l = 0
  · simp [ih (l - 2) (by omega) d (by omega), ih (l - 1) (by omega) (d - 1) (by omega)]

lemma solid {l} (hl : l < 13) (v w : Space) : ‖v‖ ^ l * ‖w‖ ^ l * Leg l ⟪dir v, dir w⟫ =
    ∑ d ∈ range 13, leg l d * ⟪v, v⟫ ^ ((l - d) / 2) * ⟪w, w⟫ ^ ((l - d) / 2) * ⟪v, w⟫ ^ d := by
  rw [leg_pv hl, pv, mul_sum]
  --> ⊢ ∑ i ∈ range 13, ‖v‖ ^ l * ‖w‖ ^ l * (leg l i * ⟪dir v, dir w⟫ ^ i) = …
  refine sum_congr rfl fun d _ => ?_
  --> d : ℕ;  x✝ : d ∈ range 13  ⊢ ‖v‖ ^ l * ‖w‖ ^ l * (leg l d * ⟪dir v, dir w⟫ ^ d) = …
  by_cases h1 : l + 1 ≤ d; /-> h1 : l + 1 ≤ d -/ · simp [(leg_has l).1 d h1]
  --> h1 : ¬l + 1 ≤ d
  by_cases h2 : (l + d) % 2 = 1; /-> h2 : (l + d) % 2 = 1 -/ · simp [leg_parity l d h2]
  --> h2 : ¬(l + d) % 2 = 1
  obtain ⟨k, rfl⟩ : ∃ k, l = d + 2 * k := ⟨(l - d) / 2, by omega⟩
  --> ⊢ ‖v‖ ^ (d + 2 * k) * ‖w‖ ^ (d + 2 * k) * (leg (d + 2 * k) d * ⟪dir v, dir w⟫ ^ d) = leg (d + 2 * k) d * ⟪v, v⟫ ^ ((d + 2 * k - d) / 2) * ⟪w, w⟫ ^ ((d + 2 * k - d) / 2) * ⟪v, w⟫ ^ d
  rw [show (d + 2 * k - d) / 2 = k by omega, inner_dir v w, real_inner_comm (dir w) v, inner_dir _ v,
    real_inner_comm (dir w), inner_dir (dir w) v, ← inner_dir v v]
  --> ⊢ … * (leg (d + 2 * k) d * ⟪dir w, dir v⟫ ^ d) = leg (d + 2 * k) d * ⟪v, v⟫ ^ k * ⟪w, w⟫ ^ k * (‖w‖ * (‖v‖ * ⟪dir w, dir v⟫)) ^ d
  simp only [real_inner_self_eq_norm_sq]; /-> ⊢ … = leg (d + 2 * k) d * (‖v‖ ^ 2) ^ k * (‖w‖ ^ 2) ^ k * (‖w‖ * (‖v‖ * ⟪dir w, dir v⟫)) ^ d -/ ring

def expand4 (d : ℕ) (z1 z2 z3 z4 : ℝ) (G : ℕ → ℕ → ℝ) : ℝ := ∑ p ∈ range (d + 1), ∑ u ∈ range (p + 1), ∑ v ∈ range (d - p + 1),
  binom d p * binom p u * binom (d - p) v * (z1 ^ u * z2 ^ (p - u) * z3 ^ v * z4 ^ (d - p - v)) * G p (u + v)
lemma expand4_sum (d z1 z2 z3 z4) (n : ℕ) (G : ℕ → ℕ → ℕ → ℝ) :
    expand4 d z1 z2 z3 z4 (fun p q => ∑ i ∈ range n, G i p q) = ∑ i ∈ range n, expand4 d z1 z2 z3 z4 (G i) := by
  induction n with
  --> ⊢ (expand4 d z1 z2 z3 z4 fun p q => ∑ i ∈ range 0, G i p q) = ∑ i ∈ range 0, expand4 d z1 z2 z3 z4 (G i)
  | zero => simp [expand4]
  --> ih : (expand4 d z1 z2 z3 z4 fun p q => ∑ i ∈ range n, G i p q) = ∑ i ∈ range n, expand4 d z1 z2 z3 z4 (G i)
  --> ⊢ (expand4 d z1 z2 z3 z4 fun p q => ∑ i ∈ range (n + 1), G i p q) = ∑ i ∈ range (n + 1), expand4 d z1 z2 z3 z4 (G i)
  | succ n ih => simp only [sum_range_succ, ← ih]; /-> ⊢ (expand4 d z1 z2 z3 z4 fun p q => ∑ i ∈ range n, G i p q + G n p q) = (expand4 d z1 z2 z3 z4 fun p q => ∑ i ∈ range n, G i p q) + expand4 d z1 z2 z3 z4 (G n) -/ simp only [expand4, mul_add, sum_add_distrib]
lemma expand4_pow (d z1 z2 z3 z4) (c c' : ℕ → ℝ) (k h h' s s' t t' : ℝ) :
    expand4 d z1 z2 z3 z4 (fun p q => k * (h * s ^ p * s' ^ (d - p) * c (p + (d - p)) * (h' * t ^ q * t' ^ (d - q) * c' (q + (d - q))))) =
      h * h' * (k * c d * c' d * (s * (t * z1 + t' * z2) + s' * (t * z3 + t' * z4)) ^ d) := by
  rw [add_pow, mul_sum, mul_sum]
  --> ⊢ … = ∑ i ∈ range (d + 1), h * h' * (k * c d * c' d * ((s * (t * z1 + t' * z2)) ^ i * (s' * (t * z3 + t' * z4)) ^ (d - i) * ↑(d.choose i)))
  refine sum_congr rfl fun p hp => ?_
  --> p : ℕ;  hp : p ∈ range (d + 1)
  --> ⊢ ∑ u ∈ range (p + 1), ∑ v ∈ range (d - p + 1), binom d p * binom p u * binom (d - p) v * (z1 ^ u * z2 ^ (p - u) * z3 ^ v * z4 ^ (d - p - v)) * (fun p q => …) p (u + v) = h * h' * (k * c d * c' d * ((s * (t * z1 + t' * z2)) ^ p * (s' * (t * z3 + t' * z4)) ^ (d - p) * ↑(d.choose p)))
  trans h * h' * k * c d * c' d * d.choose p * s ^ p * s' ^ (d - p) * ((t * z1 + t' * z2) ^ p * (t * z3 + t' * z4) ^ (d - p)); swap
  --> ⊢ h * h' * k * c d * c' d * ↑(d.choose p) * s ^ p * s' ^ (d - p) * ((t * z1 + t' * z2) ^ p * (t * z3 + t' * z4) ^ (d - p)) = …
  · simp only [mul_pow]; /-> ⊢ … = h * h' * (k * c d * c' d * (s ^ p * (t * z1 + t' * z2) ^ p * (s' ^ (d - p) * (t * z3 + t' * z4) ^ (d - p)) * ↑(d.choose p))) -/ ring
  --> ⊢ … = h * h' * k * c d * c' d * ↑(d.choose p) * s ^ p * s' ^ (d - p) * ((t * z1 + t' * z2) ^ p * (t * z3 + t' * z4) ^ (d - p))
  rw [add_pow, add_pow, sum_mul_sum]; simp only [mul_sum]
  --> ⊢ ∑ x ∈ range (p + 1), ∑ x_1 ∈ range (d - p + 1), binom d p * binom p x * binom (d - p) x_1 * (z1 ^ x * z2 ^ (p - x) * z3 ^ x_1 * z4 ^ (d - p - x_1)) * (k * (… * (h' * t ^ (x + x_1) * t' ^ (d - (x + x_1)) * c' (x + x_1 + (d - (x + x_1)))))) = ∑ x ∈ range (p + 1), ∑ i ∈ range (d - p + 1), … * ((t * z1) ^ x * (t' * z2) ^ (p - x) * ↑(p.choose x) * ((t * z3) ^ i * (t' * z4) ^ (d - p - i) * ↑((d - p).choose i)))
  refine sum_congr rfl fun u hu => sum_congr rfl fun v hv => ?_
  --> u : ℕ;  hu : u ∈ range (p + 1);  v : ℕ;  hv : v ∈ range (d - p + 1)
  --> ⊢ binom d p * binom p u * binom (d - p) v * (z1 ^ u * z2 ^ (p - u) * z3 ^ v * z4 ^ (d - p - v)) * (k * (… * (h' * t ^ (u + v) * t' ^ (d - (u + v)) * c' (u + v + (d - (u + v)))))) = … * ((t * z1) ^ u * (t' * z2) ^ (p - u) * ↑(p.choose u) * ((t * z3) ^ v * (t' * z4) ^ (d - p - v) * ↑((d - p).choose v)))
  rw [mem_range] at hp hu hv
  --> hp : p < d + 1;  hu : u < p + 1;  hv : v < d - p + 1
  rw [show p + (d - p) = d by omega, show u + v + (d - (u + v)) = d by omega, show d - (u + v) = p - u + (d - p - v) by omega]
  --> ⊢ … * (k * (h * s ^ p * s' ^ (d - p) * c d * (h' * t ^ (u + v) * t' ^ (p - u + (d - p - v)) * c' d))) = …
  unfold binom; /-> ⊢ ↑(d.choose p) * ↑(p.choose u) * ↑((d - p).choose v) * … * … = … -/ ring

def pairK (c : ℕ) : Fn6 := fun z0 z1 z2 z3 z4 z5 => ∑ d ∈ range 13, ∑ p ∈ range (d + 1), ∑ u ∈ range (p + 1), ∑ v ∈ range (d - p + 1),
  ∑ i ∈ range 13, ∑ j ∈ range 13,
    binom d p * binom p u * binom (d - p) v * hgram c d p (u + v) i j * mono6 i u (p - u) v (d - p - v) j z0 z1 z2 z3 z4 z5

lemma hc_ok (c r p q : ℕ) {l} (hl : l < 13) (z : ℝ) : pv 13 (hc c l r p q) z = ∑ a ∈ range (l + 1),
    pv 7 (harm c l r a) z * node l a 0 ^ p * node l a 1 ^ q *
      (node l a 0 ^ 2 + node l a 1 ^ 2 + 2 * node l a 0 * node l a 1 * z) ^ ((l - (p + q)) / 2) := by
  refine ((Has.sum (n := l + 1) fun a _ => Has.sum (n := 7) fun j hj =>
    ((Has.pow (D := 7) (node l a 0 ^ 2 + node l a 1 ^ 2) (2 * node l a 0 * node l a 1) (i := (l - (p + q)) / 2) (by omega)).mul
      (harm c l r a j * node l a 0 ^ p * node l a 1 ^ q)).up (D := 13) (k := j) (by omega)).eq z).trans ?_
  --> ⊢ ∑ i ∈ range (l + 1), ∑ i_1 ∈ range 7, harm c l r i i_1 * node l i 0 ^ p * node l i 1 ^ q * (node l i 0 ^ 2 + node l i 1 ^ 2 + 2 * node l i 0 * node l i 1 * z) ^ ((l - (p + q)) / 2) * z ^ i_1 = …
  simp only [pv, sum_mul]
  --> ⊢ … = ∑ x ∈ range (l + 1), ∑ i ∈ range 7, harm c l r x i * z ^ i * node l x 0 ^ p * node l x 1 ^ q * (node l x 0 ^ 2 + node l x 1 ^ 2 + 2 * node l x 0 * node l x 1 * z) ^ ((l - (p + q)) / 2)
  exact sum_congr rfl fun _ _ => sum_congr rfl fun _ _ => by ring

lemma pairK_psd (c : ℕ) {ι : Type} (S : Finset ι) (x y : ι → Space) (hx : ∀ i, ‖x i‖ = 1) (hy : ∀ i, ‖y i‖ = 1) :
    0 ≤ ∑ i ∈ S, ∑ j ∈ S, pairK c ⟪x i, y i⟫ ⟪x i, x j⟫ ⟪x i, y j⟫ ⟪y i, x j⟫ ⟪y i, y j⟫ ⟪x j, y j⟫ := by
  let v (l : ℕ) (p : ι × ℕ) : Space := node l p.2 0 • x p.1 + node l p.2 1 • y p.1
  have := sum_nonneg (s := range 13) fun l hl => sum_nonneg (s := range hrank) fun r _ =>
    Leg_psd' (S ×ˢ range (l + 1)) (l := l) (by grind) (fun p => dir (v l p)) (fun _ => norm_dir _)
      fun p => pv 7 (harm c l r p.2) ⟪x p.1, y p.1⟫ * ‖v l p‖ ^ l
  --> this : 0 ≤ ∑ i ∈ range 13, ∑ i_1 ∈ range hrank, ∑ j ∈ S ×ˢ range (i + 1), ∑ k ∈ S ×ˢ range (i + 1), pv 7 (harm c i i_1 j.2) ⟪x j.1, y j.1⟫ * ‖v i j‖ ^ i * (pv 7 (harm c i i_1 k.2) ⟪x k.1, y k.1⟫ * ‖v i k‖ ^ i) * Leg i ⟪dir (v i j), dir (v i k)⟫
  refine this.trans_eq ?_
  --> ⊢ ∑ i ∈ range 13, ∑ i_1 ∈ range hrank, ∑ j ∈ S ×ˢ range (i + 1), ∑ k ∈ S ×ˢ range (i + 1), pv 7 (harm c i i_1 j.2) ⟪x j.1, y j.1⟫ * ‖v i j‖ ^ i * (pv 7 (harm c i i_1 k.2) ⟪x k.1, y k.1⟫ * ‖v i k‖ ^ i) * Leg i ⟪dir (v i j), dir (v i k)⟫ = …
  have sw (n : ℕ) (F : ℕ → ι → ℝ) : ∑ a ∈ range n, ∑ i ∈ S, F a i = ∑ i ∈ S, ∑ a ∈ range n, F a i := sum_comm
  simp only [sum_product, sw]
  --> ⊢ ∑ x_1 ∈ S, ∑ i ∈ S, ∑ a ∈ range 13, ∑ a_1 ∈ range hrank, ∑ a_2 ∈ range (a + 1), ∑ x_2 ∈ range (a + 1), pv 7 (harm c a a_1 a_2) ⟪x x_1, y x_1⟫ * ‖v a (x_1, a_2)‖ ^ a * (pv 7 (harm c a a_1 x_2) ⟪x i, y i⟫ * ‖v a (i, x_2)‖ ^ a) * Leg a ⟪dir (v a (x_1, a_2)), dir (v a (i, x_2))⟫ = …
  refine sum_congr rfl fun i _ => sum_congr rfl fun j _ => ?_
  --> i : ι;  x✝¹ : i ∈ S;  j : ι;  x✝ : j ∈ S
  --> ⊢ ∑ a ∈ range 13, ∑ a_1 ∈ range hrank, ∑ a_2 ∈ range (a + 1), ∑ x_1 ∈ range (a + 1), pv 7 (harm c a a_1 a_2) ⟪x i, y i⟫ * ‖v a (i, a_2)‖ ^ a * (pv 7 (harm c a a_1 x_1) ⟪x j, y j⟫ * ‖v a (j, x_1)‖ ^ a) * Leg a ⟪dir (v a (i, a_2)), dir (v a (j, x_1))⟫ = …
  trans ∑ d ∈ range 13, expand4 d ⟪x i, x j⟫ ⟪x i, y j⟫ ⟪y i, x j⟫ ⟪y i, y j⟫ fun p q => ∑ l ∈ range 13, ∑ r ∈ range hrank,
    leg l d * (pv 13 (hc c l r p (d - p)) ⟪x i, y i⟫ * pv 13 (hc c l r q (d - q)) ⟪x j, y j⟫)
  --> ⊢ … = ∑ d ∈ range 13, expand4 d ⟪x i, x j⟫ ⟪x i, y j⟫ ⟪y i, x j⟫ ⟪y i, y j⟫ fun p q => ∑ l ∈ range 13, ∑ r ∈ range hrank, leg l d * (pv 13 (hc c l r p (d - p)) ⟪x i, y i⟫ * pv 13 (hc c l r q (d - q)) ⟪x j, y j⟫)
  · simp only [expand4_sum]
    --> ⊢ … = ∑ x_1 ∈ range 13, ∑ x_2 ∈ range 13, ∑ i_1 ∈ range hrank, expand4 x_1 ⟪x i, x j⟫ ⟪x i, y j⟫ ⟪y i, x j⟫ ⟪y i, y j⟫ fun p q => leg x_2 x_1 * (pv 13 (hc c x_2 i_1 p (x_1 - p)) ⟪x i, y i⟫ * pv 13 (hc c x_2 i_1 q (x_1 - q)) ⟪x j, y j⟫)
    refine (sum_comm.trans (sum_congr rfl fun l hl => sum_comm.trans (sum_congr rfl fun r _ => ?_))).symm
    --> l : ℕ;  hl : l ∈ range 13;  r : ℕ;  x✝ : r ∈ range hrank
    --> ⊢ (∑ x_1 ∈ range 13, expand4 x_1 ⟪x i, x j⟫ ⟪x i, y j⟫ ⟪y i, x j⟫ ⟪y i, y j⟫ fun p q => leg l x_1 * (pv 13 (hc c l r p (x_1 - p)) ⟪x i, y i⟫ * pv 13 (hc c l r q (x_1 - q)) ⟪x j, y j⟫)) = ∑ a ∈ range (l + 1), ∑ x_1 ∈ range (l + 1), pv 7 (harm c l r a) ⟪x i, y i⟫ * ‖v l (i, a)‖ ^ l * (pv 7 (harm c l r x_1) ⟪x j, y j⟫ * ‖v l (j, x_1)‖ ^ l) * Leg l ⟪dir (v l (i, a)), dir (v l (j, x_1))⟫
    rw [mem_range] at hl
    --> hl : l < 13
    --> ⊢ … = (fun a => ∑ a_1 ∈ range (l + 1), ∑ x_1 ∈ range (l + 1), pv 7 (harm c l a a_1) ⟪x i, y i⟫ * ‖v l (i, a_1)‖ ^ l * (pv 7 (harm c l a x_1) ⟪x j, y j⟫ * ‖v l (j, x_1)‖ ^ l) * Leg l ⟪dir (v l (i, a_1)), dir (v l (j, x_1))⟫) r
    simp only [hc_ok _ _ _ _ hl, sum_mul_sum]; simp only [mul_sum, expand4_sum]
    refine sum_comm.trans (sum_congr rfl fun a _ => sum_comm.trans (sum_congr rfl fun b _ => ?_))
    --> a : ℕ;  x✝¹ : a ∈ range (l + 1);  b : ℕ;  x✝ : b ∈ range (l + 1)  ⊢ (long)
    rw [mul_mul_mul_comm, mul_assoc _ _ (Leg _ _), solid hl, mul_sum]
    refine sum_congr rfl fun d _ => ?_
    --> d : ℕ;  x✝ : d ∈ range 13  ⊢ (long)
    have n2 (i a) : node l a 0 ^ 2 + node l a 1 ^ 2 + 2 * node l a 0 * node l a 1 * ⟪x i, y i⟫ = ⟪v l (i, a), v l (i, a)⟫ := by
      simp only [v, inner_add_left, inner_add_right, real_inner_smul_left, real_inner_smul_right]
      --> ⊢ … = node l a 0 * (node l a 0 * ⟪x i, x i⟫) + node l a 0 * (node l a 1 * ⟪y i, x i⟫) + (node l a 1 * (node l a 0 * ⟪x i, y i⟫) + node l a 1 * (node l a 1 * ⟪y i, y i⟫))
      simp only [real_inner_self_eq_norm_sq, hx, hy, real_inner_comm (x i) (y i)]; /-> ⊢ … = node l a 0 * (node l a 0 * 1 ^ 2) + node l a 0 * (node l a 1 * ⟪x i, y i⟫) + (… + node l a 1 * (node l a 1 * 1 ^ 2)) -/ ring
    rw [n2, n2, expand4_pow _ _ _ _ _ (fun d => ⟪v l (i, a), v l (i, a)⟫ ^ ((l - d) / 2)) fun d => ⟪v l (j, b), v l (j, b)⟫ ^ ((l - d) / 2)]
    congr 3
    --> ⊢ node l a 0 * (node l b 0 * ⟪x i, x j⟫ + node l b 1 * ⟪x i, y j⟫) + node l a 1 * (node l b 0 * ⟪y i, x j⟫ + node l b 1 * ⟪y i, y j⟫) = ⟪v l (i, a), v l (j, b)⟫
    simp only [v, inner_add_left, inner_add_right, real_inner_smul_left, real_inner_smul_right]; /-> ⊢ … = node l b 0 * (node l a 0 * ⟪x i, x j⟫) + node l b 0 * (node l a 1 * ⟪y i, x j⟫) + (node l b 1 * (node l a 0 * ⟪x i, y j⟫) + node l b 1 * (node l a 1 * ⟪y i, y j⟫)) -/ ring
  --> ⊢ (∑ d ∈ range 13, expand4 d ⟪x i, x j⟫ ⟪x i, y j⟫ ⟪y i, x j⟫ ⟪y i, y j⟫ fun p q => ∑ l ∈ range 13, ∑ r ∈ range hrank, leg l d * (pv 13 (hc c l r p (d - p)) ⟪x i, y i⟫ * pv 13 (hc c l r q (d - q)) ⟪x j, y j⟫)) = …
  · refine sum_congr rfl fun d _ => sum_congr rfl fun p _ => sum_congr rfl fun u _ => sum_congr rfl fun v _ => ?_
    --> this : 0 ≤ ∑ i ∈ range 13, ∑ i_1 ∈ range hrank, ∑ j ∈ S ×ˢ range (i + 1), ∑ k ∈ S ×ˢ range (i + 1), … * ‖v✝ i j‖ ^ i * (… * ‖v✝ i k‖ ^ i) * Leg i ⟪dir (v✝ i j), dir (v✝ i k)⟫
    --> d : ℕ;  x✝³ : d ∈ range 13;  p : ℕ;  x✝² : p ∈ range (d + 1);  u : ℕ;  x✝¹ : u ∈ range (p + 1);  v : ℕ
    --> x✝ : v ∈ range (d - p + 1)
    --> ⊢ binom d p * binom p u * binom (d - p) v * (⟪x i, x j⟫ ^ u * ⟪x i, y j⟫ ^ (p - u) * ⟪y i, x j⟫ ^ v * ⟪y i, y j⟫ ^ (d - p - v)) * (fun p q => …) p (u + v) = ∑ i_1 ∈ range 13, ∑ j_1 ∈ range 13, binom d p * binom p u * binom (d - p) v * hgram c d p (u + v) i_1 j_1 * mono6 i_1 u (p - u) v (d - p - v) j_1 ⟪x i, y i⟫ ⟪x i, x j⟫ ⟪x i, y j⟫ ⟪y i, x j⟫ ⟪y i, y j⟫ ⟪x j, y j⟫
    simp only [pv, sum_mul_sum]; simp only [hgram, mul_sum, sum_mul, mono6]
    rw [← sum_product', sum_comm]; refine sum_congr rfl fun _ _ => sum_comm.trans (sum_congr rfl fun _ _ => ?_)
    --> x✝² : x✝³ ∈ range 13;  x✝ : x✝¹ ∈ range 13  ⊢ (long)
    rw [sum_product]; exact sum_congr rfl fun _ _ => sum_congr rfl fun _ _ => by ring

namespace Dirs
variable (T : Dirs)
def z (i j : Fin T.N) : ℝ := ⟪T.u i, T.u j⟫
lemma z_comm (i j) : T.z i j = T.z j i := real_inner_comm _ _
lemma z_self (i) : T.z i i = 1 := by simp [z, T.unit]
lemma z_abs (i j) : |T.z i j| ≤ 1 := by simpa [T.unit, z] using abs_real_inner_le_norm (T.u i) (T.u j)
def Sep (zm : ℝ) : Prop := ∀ i ∈ T.S, ∀ j ∈ T.S.erase i, T.z i j ≤ zm
def M4 (F : Fin T.N → Fin T.N → Fin T.N → Fin T.N → ℝ) : ℝ :=
  ∑ i ∈ T.S, ∑ j ∈ T.S.erase i, ∑ k ∈ (T.S.erase i).erase j, ∑ l ∈ ((T.S.erase i).erase j).erase k, F i j k l
/-- The sum over all ordered quadruples. -/
def M (P : Fn6) : ℝ := T.M4 fun i j k l => P (T.z i j) (T.z i k) (T.z i l) (T.z j k) (T.z j l) (T.z k l)
def mom (a b c d e f : ℕ) : ℝ := T.M (mono6 a b c d e f)

lemma mom01 (a b c d e f) : T.mom a b c d e f = T.mom a d e b c f := by
  refine (erase_swap _ _).trans (sum_congr rfl fun i _ => sum_congr rfl fun j _ => ?_)
  --> i : Fin T.N;  x✝¹ : i ∈ T.S;  j : Fin T.N;  x✝ : j ∈ T.S.erase i
  --> ⊢ ∑ k ∈ (T.S.erase j).erase i, ∑ l ∈ ((T.S.erase j).erase i).erase k, (fun i j k l => mono6 a b c d e f (T.z i j) (T.z i k) (T.z i l) (T.z j k) (T.z j l) (T.z k l)) j i k l = ∑ k ∈ (T.S.erase i).erase j, ∑ l ∈ ((T.S.erase i).erase j).erase k, (fun i j k l => mono6 a d e b c f (T.z i j) (T.z i k) (T.z i l) (T.z j k) (T.z j l) (T.z k l)) i j k l
  rw [erase_right_comm]
  --> ⊢ ∑ k ∈ (T.S.erase i).erase j, ∑ l ∈ ((T.S.erase i).erase j).erase k, … = …
  exact sum_congr rfl fun k _ => sum_congr rfl fun l _ => by simp only [mono6, T.z_comm j i]; /-> k : Fin T.N;  x✝¹ : k ∈ (T.S.erase i).erase j;  l : Fin T.N;  x✝ : l ∈ ((T.S.erase i).erase j).erase k  ⊢ T.z i j ^ a * T.z j k ^ b * T.z j l ^ c * T.z i k ^ d * T.z i l ^ e * T.z k l ^ f = T.z i j ^ a * T.z i k ^ d * T.z i l ^ e * T.z j k ^ b * T.z j l ^ c * T.z k l ^ f -/ ring
lemma mom12 (a b c d e f) : T.mom a b c d e f = T.mom b a c d f e := by
  refine sum_congr rfl fun i _ => (erase_swap _ _).trans (sum_congr rfl fun j _ => sum_congr rfl fun k _ => ?_)
  --> i : Fin T.N;  x✝² : i ∈ T.S;  j : Fin T.N;  x✝¹ : j ∈ T.S.erase i;  k : Fin T.N
  --> x✝ : k ∈ (T.S.erase i).erase j
  --> ⊢ ∑ l ∈ ((T.S.erase i).erase k).erase j, (fun i j k l => mono6 a b c d e f (T.z i j) (T.z i k) (T.z i l) (T.z j k) (T.z j l) (T.z k l)) i k j l = ∑ l ∈ ((T.S.erase i).erase j).erase k, (fun i j k l => mono6 b a c d f e (T.z i j) (T.z i k) (T.z i l) (T.z j k) (T.z j l) (T.z k l)) i j k l
  exact sum_congr erase_right_comm fun l _ => by simp only [mono6, T.z_comm k j]; /-> l : Fin T.N;  x✝ : l ∈ ((T.S.erase i).erase j).erase k  ⊢ T.z i k ^ a * T.z i j ^ b * T.z i l ^ c * T.z j k ^ d * T.z k l ^ e * T.z j l ^ f = T.z i j ^ b * T.z i k ^ a * T.z i l ^ c * T.z j k ^ d * T.z j l ^ f * T.z k l ^ e -/ ring
lemma mom23 (a b c d e f) : T.mom a b c d e f = T.mom a c b e d f :=
  sum_congr rfl fun i _ => sum_congr rfl fun j _ => (erase_swap _ _).trans
    (sum_congr rfl fun k _ => sum_congr rfl fun l _ => by simp only [mono6, T.z_comm l k]; /-> ⊢ T.z i j ^ a * T.z i l ^ b * T.z i k ^ c * T.z j l ^ d * T.z j k ^ e * T.z k l ^ f = T.z i j ^ a * T.z i k ^ c * T.z i l ^ b * T.z j k ^ e * T.z j l ^ d * T.z k l ^ f -/ ring)

def coded (n : ℕ) : ℝ := T.mom n.unpair.1.unpair.1 n.unpair.1.unpair.2.unpair.1 n.unpair.1.unpair.2.unpair.2
  n.unpair.2.unpair.1 n.unpair.2.unpair.2.unpair.1 n.unpair.2.unpair.2.unpair.2
lemma coded_ok (a b c d e f) : T.coded (code4 a b c d e f) = T.mom a b c d e f := by
  have m {x y v} (h : T.coded x = v) (k : T.coded y = v) : T.coded (min x y) = v := by rw [min_def]; /-> ⊢ T.coded (if x ≤ y then x else y) = v -/ split_ifs <;> assumption
  have h1 (a b c d e f) : T.coded (code1 a b c d e f) = T.mom a b c d e f := by
    simp [coded, code1, show Numerics.pair = Nat.pair from rfl]
  have h2 (a b c d e f) : T.coded (code2 a b c d e f) = T.mom a b c d e f := m (h1 ..) (by rw [h1, mom01])
  have h3 (a b c d e f) : T.coded (code3 a b c d e f) = T.mom a b c d e f :=
    m (h2 ..) (m (by rw [h2, mom01, mom12, mom01]) (by rw [h2, mom12]))
  exact m (m (h3 ..) (by rw [h3, mom01, mom12, mom23, mom12, mom01])) (m (by rw [h3, mom12, mom23, mom12]) (by rw [h3, mom23]))

lemma mom_abs (a b c d e f) : |T.mom a b c d e f| ≤ T.M fun _ _ _ _ _ _ => 1 := by
  iterate 4 refine (abs_sum_le_sum_abs _ _).trans (sum_le_sum fun _ _ => ?_)
  --> x✝⁷ : Fin T.N;  x✝⁶ : x✝⁷ ∈ T.S;  x✝⁵ : Fin T.N;  x✝⁴ : x✝⁵ ∈ T.S.erase x✝⁷;  x✝³ : Fin T.N
  --> x✝² : x✝³ ∈ (T.S.erase x✝⁷).erase x✝⁵;  x✝¹ : Fin T.N
  --> x✝ : x✝¹ ∈ ((T.S.erase x✝⁷).erase x✝⁵).erase x✝³
  --> ⊢ |(fun i j k l => mono6 a b c d e f (T.z i j) (T.z i k) (T.z i l) (T.z j k) (T.z j l) (T.z k l)) x✝⁷ x✝⁵ x✝³ x✝¹| ≤ (fun i j k l => (fun x x_1 x_2 x_3 x_4 x_5 => 1) (T.z i j) (T.z i k) (T.z i l) (T.z j k) (T.z j l) (T.z k l)) x✝⁷ x✝⁵ x✝³ x✝¹
  iterate 5 refine unit_mul ?_ (unit_pow (T.z_abs _ _) _)
  --> ⊢ |T.z x✝⁷ x✝⁵ ^ a| ≤ 1
  exact unit_pow (T.z_abs _ _) _

def val (k : ℕ) : ℝ := if k = norb then T.M fun _ _ _ _ _ _ => 1 else T.coded (orbit k)
def total (F : ℕ → ℝ) : ℝ := ∑ k ∈ range (norb + 1), F k * T.val k
lemma total_add (F G : ℕ → ℝ) : T.total (fun k => F k + G k) = T.total F + T.total G := by simp only [total, add_mul, sum_add_distrib]
lemma total_sum (n) (F : ℕ → ℕ → ℝ) : T.total (fun k => ∑ i ∈ range n, F i k) = ∑ i ∈ range n, T.total (F i) := by
  simp only [total, sum_mul]; /-> ⊢ ∑ x ∈ range (norb + 1), ∑ i ∈ range n, F i x * T.val x = ∑ i ∈ range n, ∑ k ∈ range (norb + 1), F i k * T.val k -/ exact sum_comm
/-- `F` lists the coefficients of `P` by orbits. -/
def Dom (P : Fn6) (F : ℕ → ℝ) : Prop := T.M P ≤ T.total F
variable {T}
lemma Dom.congr {P Q F} (h : T.Dom P F) (e : ∀ a b c d e f, P a b c d e f = Q a b c d e f) : T.Dom Q F := by
  simpa only [Dom, M, e] using h
lemma Dom.zero : T.Dom (fun _ _ _ _ _ _ => 0) fun _ => 0 := by simp [Dom, M, M4, total]
lemma Dom.add {P Q F G} (h : T.Dom P F) (k : T.Dom Q G) :
    T.Dom (fun a b c d e f => P a b c d e f + Q a b c d e f) fun k => F k + G k := by
  simp only [Dom, total_add, M, M4, sum_add_distrib]; /-> ⊢ ∑ x ∈ T.S, ∑ x_1 ∈ T.S.erase x, ∑ x_2 ∈ (T.S.erase x).erase x_1, ∑ x_3 ∈ ((T.S.erase x).erase x_1).erase x_2, P (T.z x x_1) (T.z x x_2) (T.z x x_3) (T.z x_1 x_2) (T.z x_1 x_3) (T.z x_2 x_3) + ∑ x ∈ T.S, ∑ x_1 ∈ T.S.erase x, ∑ x_2 ∈ (T.S.erase x).erase x_1, ∑ x_3 ∈ ((T.S.erase x).erase x_1).erase x_2, Q (T.z x x_1) (T.z x x_2) (T.z x x_3) (T.z x_1 x_2) (T.z x_1 x_3) (T.z x_2 x_3) ≤ T.total F + T.total G -/ exact add_le_add h k
lemma Dom.sum {P : ℕ → Fn6} {F : ℕ → ℕ → ℝ} (n) (h : ∀ i, T.Dom (P i) (F i)) :
    T.Dom (fun a b c d e f => ∑ i ∈ range n, P i a b c d e f) fun k => ∑ i ∈ range n, F i k := by
  induction n with
  --> ⊢ T.Dom (fun a b c d e f => ∑ i ∈ range 0, P i a b c d e f) fun k => ∑ i ∈ range 0, F i k
  | zero => exact Dom.zero
  --> ih : T.Dom (fun a b c d e f => ∑ i ∈ range n, P i a b c d e f) fun k => ∑ i ∈ range n, F i k
  --> ⊢ T.Dom (fun a b c d e f => ∑ i ∈ range (n + 1), P i a b c d e f) fun k => ∑ i ∈ range (n + 1), F i k
  | succ n ih => simp only [sum_range_succ]; /-> ⊢ T.Dom (fun a b c d e f => ∑ i ∈ range n, P i a b c d e f + P n a b c d e f) fun k => ∑ i ∈ range n, F i k + F n k -/ exact ih.add (h n)
lemma Dom.one (x a b c d e f) :
    T.Dom (fun z0 z1 z2 z3 z4 z5 => x * mono6 a b c d e f z0 z1 z2 z3 z4 z5) fun k => pick k x a b c d e f := by
  refine le_trans (b := x * T.mom a b c d e f) (by simp only [mom, M, M4, mul_sum, le_rfl]) ?_
  --> ⊢ x * T.mom a b c d e f ≤ T.total fun k => pick k x a b c d e f
  simp only [total, pick, ite_mul _ _ (0 : ℝ), zero_mul, sum_ite_eq, mem_range]
  --> ⊢ x * T.mom a b c d e f ≤ if cls a b c d e f < norb + 1 then (if cls a b c d e f = norb then |x| else x) * T.val (cls a b c d e f) else 0
  obtain h | ⟨h, k⟩ : cls a b c d e f = norb ∨ cls a b c d e f < norb ∧ orbit (cls a b c d e f) = code4 a b c d e f := by
    simp only [cls]; split_ifs <;> simp [*]
  · simp only [h, val, lt_add_one, if_true]
    --> ⊢ x * T.mom a b c d e f ≤ |x| * T.M fun x x_1 x_2 x_3 x_4 x_5 => 1
    exact (le_abs_self _).trans (by rw [abs_mul]; gcongr; /-> ⊢ |T.mom a b c d e f| ≤ T.M fun x x_1 x_2 x_3 x_4 x_5 => 1 -/ exact T.mom_abs ..)
  · rw [if_pos (by omega), if_neg h.ne, val, if_neg h.ne, k, coded_ok]
lemma Dom.two (x y a b c d e f) : T.Dom (fun z0 z1 z2 z3 z4 z5 =>
    x * (y * mono6 a b c d e f z0 z1 z2 z3 z4 z5 + mono6 a b c d e f z0 z1 z1 z3 z3 1)) fun k => pick2 k x y a b c d e f :=
  ((Dom.one ..).add (Dom.one ..)).congr fun _ _ _ _ _ _ => by unfold mono6; /-> ⊢ y * x * (x✝⁵ ^ a * x✝⁴ ^ b * x✝³ ^ c * x✝² ^ d * x✝¹ ^ e * x✝ ^ f) + x * (x✝⁵ ^ a * x✝⁴ ^ (b + c) * x✝³ ^ 0 * x✝² ^ (d + e) * x✝¹ ^ 0 * x✝ ^ 0) = x * (y * (x✝⁵ ^ a * x✝⁴ ^ b * x✝³ ^ c * x✝² ^ d * x✝¹ ^ e * x✝ ^ f) + x✝⁵ ^ a * x✝⁴ ^ b * x✝⁴ ^ c * x✝² ^ d * x✝² ^ e * 1 ^ f) -/ ring

macro "picks" : tactic => `(tactic| (
  apply Dom.congr
  · repeat' with_reducible first | exact Dom.one .. | exact Dom.two .. | apply Dom.add
  intros; simp [mono6, mul1, mul2, Cheb] <;> ring))

lemma dom_times {f} (hf : f < 4) (x zm e0 e1 e2 e3 e4 e5) : T.Dom (fun z0 z1 z2 z3 z4 z5 =>
    mul1 f zm z0 * (x * mono6 e0 e1 e2 e3 e4 e5 z0 z1 z2 z3 z4 z5)) fun k => times f k x zm e0 e1 e2 e3 e4 e5 := by
  interval_cases f <;> simp only [times, Nat.reduceEqDiff, ↓reduceIte] <;> picks
lemma dom_times2 {f} (hf : f < 8) (x y zm e0 e1 e2 e3 e4) : T.Dom (fun z0 z1 z2 z3 z4 z5 =>
    y * mul2 f zm z0 z1 z2 z3 z4 z5 * (x * mono6 e0 e1 e2 e3 e4 0 z0 z1 z2 z3 z4 z5) +
      mul2 f zm z0 z1 z1 z3 z3 1 * (x * mono6 e0 e1 e2 e3 e4 0 z0 z1 z1 z3 z3 1)) fun k => times2 f k x y zm e0 e1 e2 e3 e4 0 := by
  interval_cases f <;> simp only [times2, Nat.reduceEqDiff, ↓reduceIte] <;> picks

def det4 (a b c d : ℝ) : Fn6 := fun z0 z1 z2 z3 z4 z5 =>
  a * b * c * d - c * d * z0 ^ 2 - b * d * z1 ^ 2 - b * c * z2 ^ 2 - a * d * z3 ^ 2 - a * c * z4 ^ 2 - a * b * z5 ^ 2 +
  2 * (d * z0 * z1 * z3 + c * z0 * z2 * z4 + b * z1 * z2 * z5 + a * z3 * z4 * z5) + (z0 * z5) ^ 2 + (z1 * z4) ^ 2 + (z2 * z3) ^ 2 -
  2 * (z0 * z5 * z1 * z4 + z0 * z5 * z2 * z3 + z1 * z4 * z2 * z3)
lemma det_pos (x e0 e1 e2 e3 e4 e5) : 0 ≤ T.total fun k => timesdet k x e0 e1 e2 e3 e4 e5 := by
  have h : T.Dom (fun z0 z1 z2 z3 z4 z5 => det4 1 1 1 1 z0 z1 z2 z3 z4 z5 * (x * mono6 e0 e1 e2 e3 e4 e5 z0 z1 z2 z3 z4 z5))
      fun k => timesdet k x e0 e1 e2 e3 e4 e5 := by unfold timesdet det4; picks
  have e (i j k l) : det4 (T.z i i) (T.z j j) (T.z k k) (T.z l l) (T.z i j) (T.z i k) (T.z i l) (T.z j k) (T.z j l) (T.z k l) = 0 := by
    simp only [det4, z, inner3]; ring
  simp only [z_self] at e
  --> e : ∀ (i j k l : Fin T.N), det4 1 1 1 1 (T.z i j) (T.z i k) (T.z i l) (T.z j k) (T.z j l) (T.z k l) = 0
  simpa [Dom, M, M4, e] using h

lemma squares_pos {zm} (h : T.Sep zm) (c) : 0 ≤ T.total fun k => squares c zm k := by
  unfold squares; rw [total_sum]
  --> ⊢ 0 ≤ ∑ i ∈ range 4, T.total fun k => ∑ a ∈ range (famsize i), ∑ b ∈ range (famsize i), times i k (gram c i a b) zm (fambasis i a 0 + fambasis i b 0) (fambasis i a 1 + fambasis i b 1) (fambasis i a 2 + fambasis i b 2) (fambasis i a 3 + fambasis i b 3) (fambasis i a 4 + fambasis i b 4) (fambasis i a 5 + fambasis i b 5)
  refine sum_nonneg fun f hf => le_trans ?_ (Dom.sum _ fun a => Dom.sum _ fun b => dom_times (mem_range.1 hf) ..)
  --> f : ℕ;  hf : f ∈ range 4
  --> ⊢ 0 ≤ T.M fun a b c_1 d e f_1 => ∑ i ∈ range (famsize f), ∑ i_1 ∈ range (famsize f), mul1 f zm a * (gram c f i i_1 * mono6 (fambasis f i 0 + fambasis f i_1 0) (fambasis f i 1 + fambasis f i_1 1) (fambasis f i 2 + fambasis f i_1 2) (fambasis f i 3 + fambasis f i_1 3) (fambasis f i 4 + fambasis f i_1 4) (fambasis f i 5 + fambasis f i_1 5) a b c_1 d e f_1)
  refine sum_nonneg fun i hi => sum_nonneg fun j hj => sum_nonneg fun k _ => sum_nonneg fun l _ => ?_
  --> i : Fin T.N;  hi : i ∈ T.S;  j : Fin T.N;  hj : j ∈ T.S.erase i;  k : Fin T.N
  --> x✝¹ : k ∈ (T.S.erase i).erase j;  l : Fin T.N;  x✝ : l ∈ ((T.S.erase i).erase j).erase k
  --> ⊢ 0 ≤ (fun i j k l => (fun a b c_1 d e f_1 => …) (T.z i j) (T.z i k) (T.z i l) (T.z j k) (T.z j l) (T.z k l)) i j k l
  have e (a b c d e f a' b' c' d' e' f' z0 z1 z2 z3 z4 z5) : mono6 (a + a') (b + b') (c + c') (d + d') (e + e') (f + f') z0 z1 z2 z3 z4 z5 =
      mono6 a b c d e f z0 z1 z2 z3 z4 z5 * mono6 a' b' c' d' e' f' z0 z1 z2 z3 z4 z5 := by unfold mono6; /-> ⊢ z0 ^ (a + a') * z1 ^ (b + b') * z2 ^ (c + c') * z3 ^ (d + d') * z4 ^ (e + e') * z5 ^ (f + f') = z0 ^ a * z1 ^ b * z2 ^ c * z3 ^ d * z4 ^ e * z5 ^ f * (z0 ^ a' * z1 ^ b' * z2 ^ c' * z3 ^ d' * z4 ^ e' * z5 ^ f') -/ ring
  simp only [← mul_sum, e, gram_sum]
  exact mul_nonneg (mul1_nonneg f (h i hi j hj) (T.z_abs i j)) (sum_nonneg fun _ _ => mul_self_nonneg _)

lemma mul2_psd (f) {zm i j} (h : T.z i j ≤ zm) (S : Finset (Fin T.N)) (c : Fin T.N → ℝ) :
    0 ≤ ∑ k ∈ S, ∑ l ∈ S, mul2 f zm (T.z i j) (T.z i k) (T.z i l) (T.z j k) (T.z j l) (T.z k l) * (c k * c l) := by
  have sq (a : Fin T.N → ℝ) : 0 ≤ ∑ k ∈ S, ∑ l ∈ S, a k * a l * (c k * c l) := by
    simp only [mul_mul_mul_comm (a _) (a _), ← sum_mul_sum]; /-> ⊢ 0 ≤ (∑ i ∈ S, a i * c i) * ∑ i ∈ S, a i * c i -/ exact mul_self_nonneg _
  unfold mul2; split_ifs
  --> h✝ : f < 2  ⊢ 0 ≤ ∑ x ∈ S, ∑ x_1 ∈ S, mul1 f zm (T.z i j) * (c x * c x_1)
  · simpa only [Real.mul_self_sqrt (mul1_nonneg f h (T.z_abs i j))] using sq fun _ => √(mul1 f zm (T.z i j))
  --> h✝¹ : ¬f < 2;  h✝ : f = 2
  --> ⊢ 0 ≤ ∑ x ∈ S, ∑ x_1 ∈ S, (T.z x x_1 * (1 - T.z i j ^ 2) - T.z i x * T.z i x_1 - T.z j x * T.z j x_1 + T.z i j * (T.z i x * T.z j x_1 + T.z i x_1 * T.z j x)) * (c x * c x_1)
  · refine (sq fun k => T.u k 0 * (T.u i 1 * T.u j 2 - T.u i 2 * T.u j 1) + T.u k 1 * (T.u i 2 * T.u j 0 - T.u i 0 * T.u j 2) +
      T.u k 2 * (T.u i 0 * T.u j 1 - T.u i 1 * T.u j 0)).trans_eq (sum_congr rfl fun k _ => sum_congr rfl fun l _ => congrArg (· * _) ?_)
    --> k : Fin T.N;  x✝¹ : k ∈ S;  l : Fin T.N;  x✝ : l ∈ S  ⊢ (long)
    trans T.z k l * (T.z i i * T.z j j - T.z i j ^ 2) - T.z j j * T.z i k * T.z i l - T.z i i * T.z j k * T.z j l +
      T.z i j * (T.z i k * T.z j l + T.z i l * T.z j k)
    · simp only [z, inner3]; ring
    --> ⊢ T.z k l * (T.z i i * T.z j j - T.z i j ^ 2) - T.z j j * T.z i k * T.z i l - T.z i i * T.z j k * T.z j l + T.z i j * (T.z i k * T.z j l + T.z i l * T.z j k) = T.z k l * (1 - T.z i j ^ 2) - T.z i k * T.z i l - T.z j k * T.z j l + T.z i j * (T.z i k * T.z j l + T.z i l * T.z j k)
    · simp only [z_self, one_mul]
  --> h✝¹ : ¬f < 2;  h✝ : ¬f = 2
  --> ⊢ 0 ≤ ∑ x ∈ S, ∑ x_1 ∈ S, Cheb (f - 2) (T.z x x_1 - T.z i x * T.z i x_1) ((1 - T.z i x ^ 2) * (1 - T.z i x_1 ^ 2)) * (c x * c x_1)
  · obtain ⟨g, hg⟩ := exists_rot (T.unit i) norm_pole
    --> g : Space ≃ₗᵢ[ℝ] Space;  hg : g (T.u i) = pole
    have e (k) : T.z i k = g (T.u k) 2 := by rw [← inner_pole, ← hg, g.inner_map_map, z_comm]; /-> ⊢ T.z k i = ⟪T.u k, T.u i⟫ -/ rfl
    have e2 (k l) := Cheb_cw (u := g (T.u k)) (y := g (T.u l)) (by simp [T.unit]) (by simp [T.unit]) (f - 2)
    --> e2 : ∀ (k l : Fin T.N), Cheb (f - 2) (⟪g (T.u k), g (T.u l)⟫ - (g (T.u k)).ofLp 2 * (g (T.u l)).ofLp 2) ((1 - (g (T.u k)).ofLp 2 ^ 2) * (1 - (g (T.u l)).ofLp 2 ^ 2)) = (cw (g (T.u k)) ^ (f - 2) * (starRingEnd ℂ) (cw (g (T.u l)) ^ (f - 2))).re
    simp only [g.inner_map_map] at e2
    --> e2 : ∀ (k l : Fin T.N), Cheb (f - 2) (⟪T.u k, T.u l⟫ - …) … = …
    simp only [e]
    --> ⊢ 0 ≤ ∑ x ∈ S, ∑ x_1 ∈ S, Cheb (f - 2) (T.z x x_1 - (g (T.u x)).ofLp 2 * (g (T.u x_1)).ofLp 2) ((1 - (g (T.u x)).ofLp 2 ^ 2) * (1 - (g (T.u x_1)).ofLp 2 ^ 2)) * (c x * c x_1)
    simp only [z, e2, Complex.mul_re, Complex.conj_re, Complex.conj_im, mul_neg, sub_neg_eq_add, add_mul, sum_add_distrib]
    --> ⊢ 0 ≤ ∑ x ∈ S, ∑ x_1 ∈ S, (cw (g (T.u x)) ^ (f - 2)).re * (cw (g (T.u x_1)) ^ (f - 2)).re * (c x * c x_1) + ∑ x ∈ S, ∑ x_1 ∈ S, (cw (g (T.u x)) ^ (f - 2)).im * (cw (g (T.u x_1)) ^ (f - 2)).im * (c x * c x_1)
    exact add_nonneg (sq _) (sq _)

lemma card2 {i j} (hi : i ∈ T.S) (hj : j ∈ T.S.erase i) : (((T.S.erase i).erase j).card : ℝ) = T.S.card - 2 := by
  rw [cast_card_erase_of_mem hj, cast_card_erase_of_mem hi]; /-> ⊢ ↑(#T.S) - 1 - 1 = ↑(#T.S) - 2 -/ ring

lemma poles_pos {zm} (h : T.Sep zm) (hn : (4 : ℝ) ≤ T.S.card) (c) : 0 ≤ T.total fun k => poles c zm T.S.card k := by
  unfold poles; rw [total_sum]
  --> ⊢ 0 ≤ ∑ i ∈ range (12 - 4), T.total fun k => ∑ a ∈ range (famsize (i + 4)), ∑ b ∈ range (famsize (i + 4)), times2 i k (gram c (i + 4) a b) (↑(#T.S) - 3) zm (fambasis (i + 4) a 0 + fambasis (i + 4) b 0) (fambasis (i + 4) a 1) (fambasis (i + 4) b 1) (fambasis (i + 4) a 3) (fambasis (i + 4) b 3) 0
  refine sum_nonneg fun f hf => le_trans ?_ (Dom.sum _ fun a => Dom.sum _ fun b => dom_times2 (mem_range.1 hf) ..)
  --> f : ℕ;  hf : f ∈ range (12 - 4)  ⊢ (long)
  refine sum_nonneg fun i hi => sum_nonneg fun j hj => ?_
  --> i : Fin T.N;  hi : i ∈ T.S;  j : Fin T.N;  hj : j ∈ T.S.erase i  ⊢ (long)
  have e (a a' b c d e z0 z1 z2 z3 z4 z5) : mono6 (a + a') b c d e 0 z0 z1 z2 z3 z4 z5 =
      (z0 ^ a * z1 ^ b * z3 ^ d) * (z0 ^ a' * z2 ^ c * z4 ^ e) := by unfold mono6; /-> ⊢ z0 ^ (a + a') * z1 ^ b * z2 ^ c * z3 ^ d * z4 ^ e * z5 ^ 0 = … -/ ring
  simp only [sum_add_distrib (s := range _), ← mul_sum (range _), e, gram_sum]
  have e2 (S : Finset (Fin T.N)) (F G : Fin T.N → Fin T.N → ℝ) (n : ℝ) (h : S.card = n - 2) :
      ∑ k ∈ S, ∑ l ∈ S.erase k, ((n - 3) * F k l * G k l + F k k * G k k) = (n - 3) * ∑ k ∈ S, ∑ l ∈ S, F k l * G k l := by
    rw [erase_diag]; simp only [sum_add_distrib, mul_assoc, sum_const, nsmul_eq_mul, h, ← mul_sum _ _ (n - _)]; /-> ⊢ (n - 3) * ∑ i ∈ S, ∑ i_1 ∈ S, F i i_1 * G i i_1 + (n - 2) * ∑ i ∈ S, F i i * G i i - ((n - 3) * ∑ i ∈ S, F i i * G i i + ∑ i ∈ S, F i i * G i i) = … -/ ring
  simp only [← T.z_self i]
  let φ (r : ℕ) (k : Fin T.N) : ℝ := ∑ a ∈ range (famsize (f + 4)), famdata (famstart c (f + 4) + r * famsize (f + 4) + a) *
    (T.z i j ^ fambasis (f + 4) a 0 * T.z i k ^ fambasis (f + 4) a 1 * T.z j k ^ fambasis (f + 4) a 3)
  have e3 := e2 _ (fun k l => mul2 f zm (T.z i j) (T.z i k) (T.z i l) (T.z j k) (T.z j l) (T.z k l))
    (fun k l => ∑ r ∈ range (famrank c (f + 4)), φ r k * φ r l) _ (card2 hi hj)
  simp only [z_self] at e3 ⊢
  refine le_of_le_of_eq (mul_nonneg (by linarith) ?_) e3.symm
  --> ⊢ 0 ≤ ∑ k ∈ (T.S.erase i).erase j, ∑ l ∈ (T.S.erase i).erase j, mul2 f zm (T.z i j) (T.z i k) (T.z i l) (T.z j k) (T.z j l) (T.z k l) * ∑ r ∈ range (famrank c (f + 4)), φ r k * φ r l
  simp only [mul_sum]
  --> ⊢ 0 ≤ ∑ x ∈ (T.S.erase i).erase j, ∑ x_1 ∈ (T.S.erase i).erase j, ∑ i_1 ∈ range (famrank c (f + 4)), mul2 f zm (T.z i j) (T.z i x) (T.z i x_1) (T.z j x) (T.z j x_1) (T.z x x_1) * (φ i_1 x * φ i_1 x_1)
  rw [sum_congr rfl fun _ _ => sum_comm, sum_comm]
  --> ⊢ 0 ≤ ∑ y ∈ range (famrank c (f + 4)), ∑ x ∈ (T.S.erase i).erase j, ∑ x_1 ∈ (T.S.erase i).erase j, … * (φ y x * φ y x_1)
  exact sum_nonneg fun r _ => mul2_psd f (h i hi j hj) _ _

lemma pairs_pos (hn : (4 : ℝ) ≤ T.S.card) (c) : 0 ≤ T.total fun k => pairs c T.S.card k := by
  generalize hN : (T.S.card : ℝ) = n at *
  --> n : ℝ;  hN : ↑(#T.S) = n;  hn : 4 ≤ n  ⊢ 0 ≤ T.total fun k => pairs c n k
  let W (P : Fn6) : Fn6 := fun z0 z1 z2 z3 z4 z5 => (n - 2) * ((n - 3) * P z0 z1 z2 z3 z4 z5 + P z0 1 z1 z0 z3 z1 + P z0 z1 1 z3 z0 z1 +
    P z0 z0 z1 1 z3 z3 + P z0 z1 z0 z3 1 z3) + P z0 1 z0 z0 1 z0 + P z0 z0 1 1 z0 z0
  have sum {P : ℕ → Fn6} {F : ℕ → ℕ → ℝ} (m) (h : ∀ i, T.Dom (W (P i)) (F i)) :
      T.Dom (W fun a b c d e f => ∑ i ∈ range m, P i a b c d e f) fun k => ∑ i ∈ range m, F i k :=
    (Dom.sum m h).congr fun _ _ _ _ _ _ => by simp only [W, sum_add_distrib, ← mul_sum]
  have h : T.Dom (W (pairK c)) fun k => pairs c n k := by
    refine sum _ fun d => sum _ fun p => sum _ fun u => sum _ fun v => sum _ fun i => sum _ fun j => ?_
    --> d p u v i j : ℕ  ⊢ (long)
    split_ifs with h
    --> h : d + i + j > sizes 14 ∧ hgram c d p (u + v) i j = 0
    --> ⊢ T.Dom (W fun z0 z1 z2 z3 z4 z5 => binom d p * binom p u * binom (d - p) v * hgram c d p (u + v) i j * mono6 i u (p - u) v (d - p - v) j z0 z1 z2 z3 z4 z5) fun k => 0
    · exact Dom.zero.congr (by simp [W, h.2])
    --> h : ¬(d + i + j > sizes 14 ∧ hgram c d p (u + v) i j = 0)  ⊢ (long)
    apply Dom.congr
    --> ⊢ T.Dom ?neg.P✝ fun k => (fun x a b g h e f => have y := (n - 2) * x; pick k ((n - 3) * y) a b g h e f + pick k y (a + h) (g + f) 0 e 0 0 + pick k y (a + e) (b + f) 0 h 0 0 + pick k y (a + b) g 0 (e + f) 0 0 + pick k y (a + g) b 0 (h + f) 0 0 + pick k x (a + g + h + f) 0 0 0 0 0 + pick k x (a + b + e + f) 0 0 0 0 0) (binom d p * binom p u * binom (d - p) v * hgram c d p (u + v) i j) i u (p - u) v (d - p - v) j
    · dsimp only; repeat' with_reducible first | exact Dom.one .. | apply Dom.add
    intros; simp only [W, mono6]; ring
  have h2 := pairK_psd c (T.S.sigma fun i => T.S.erase i) (fun p => T.u p.1) (fun p => T.u p.2) (fun _ => T.unit _) fun _ => T.unit _
  --> h2 : 0 ≤ ∑ i ∈ T.S.sigma fun i => T.S.erase i, ∑ j ∈ T.S.sigma fun i => T.S.erase i, pairK c ⟪T.u i.fst, T.u i.snd⟫ ⟪T.u i.fst, T.u j.fst⟫ ⟪T.u i.fst, T.u j.snd⟫ ⟪T.u i.snd, T.u j.fst⟫ ⟪T.u i.snd, T.u j.snd⟫ ⟪T.u j.fst, T.u j.snd⟫
  refine le_trans ((mul_nonneg (by nlinarith : 0 ≤ (n - 2) * (n - 3)) h2).trans_eq ?_) h
  --> ⊢ (n - 2) * (n - 3) * ∑ i ∈ T.S.sigma fun i => T.S.erase i, ∑ j ∈ T.S.sigma fun i => T.S.erase i, pairK c ⟪T.u i.fst, T.u i.snd⟫ ⟪T.u i.fst, T.u j.fst⟫ ⟪T.u i.fst, T.u j.snd⟫ ⟪T.u i.snd, T.u j.fst⟫ ⟪T.u i.snd, T.u j.snd⟫ ⟪T.u j.fst, T.u j.snd⟫ = T.M (W (pairK c))
  simp only [sum_sigma]
  --> ⊢ (n - 2) * (n - 3) * ∑ x ∈ T.S, ∑ x_1 ∈ T.S.erase x, ∑ x_2 ∈ T.S, ∑ x_3 ∈ T.S.erase x_2, pairK c ⟪T.u x, T.u x_1⟫ ⟪T.u x, T.u x_2⟫ ⟪T.u x, T.u x_3⟫ ⟪T.u x_1, T.u x_2⟫ ⟪T.u x_1, T.u x_3⟫ ⟪T.u x_2, T.u x_3⟫ = T.M (W (pairK c))
  rw [mul_sum]; refine sum_congr rfl fun i hi => ?_
  --> i : Fin T.N;  hi : i ∈ T.S
  --> ⊢ (n - 2) * (n - 3) * ∑ x ∈ T.S.erase i, ∑ x_1 ∈ T.S, ∑ x_2 ∈ T.S.erase x_1, pairK c ⟪T.u i, T.u x⟫ ⟪T.u i, T.u x_1⟫ ⟪T.u i, T.u x_2⟫ ⟪T.u x, T.u x_1⟫ ⟪T.u x, T.u x_2⟫ ⟪T.u x_1, T.u x_2⟫ = ∑ j ∈ T.S.erase i, ∑ k ∈ (T.S.erase i).erase j, ∑ l ∈ ((T.S.erase i).erase j).erase k, (fun i j k l => W (pairK c) (T.z i j) (T.z i k) (T.z i l) (T.z j k) (T.z j l) (T.z k l)) i j k l
  rw [mul_sum]; refine sum_congr rfl fun j hj => ?_
  --> j : Fin T.N;  hj : j ∈ T.S.erase i
  --> ⊢ (n - 2) * (n - 3) * ∑ x ∈ T.S, ∑ x_1 ∈ T.S.erase x, pairK c ⟪T.u i, T.u j⟫ ⟪T.u i, T.u x⟫ ⟪T.u i, T.u x_1⟫ ⟪T.u j, T.u x⟫ ⟪T.u j, T.u x_1⟫ ⟪T.u x, T.u x_1⟫ = …
  let F (k l : Fin T.N) := pairK c (T.z i j) (T.z i k) (T.z i l) (T.z j k) (T.z j l) (T.z k l)
  change _ * ∑ k ∈ T.S, ∑ l ∈ T.S.erase k, F k l = _
  --> ⊢ (n - 2) * (n - 3) * ∑ k ∈ T.S, ∑ l ∈ T.S.erase k, F k l = …
  trans ∑ k ∈ (T.S.erase i).erase j, ∑ l ∈ ((T.S.erase i).erase j).erase k,
    ((n - 2) * ((n - 3) * F k l + F i k + F k i + F j k + F k j) + F i j + F j i)
  --> ⊢ … = ∑ k ∈ (T.S.erase i).erase j, ∑ l ∈ ((T.S.erase i).erase j).erase k, ((n - 2) * ((n - 3) * F k l + F i k + F k i + F j k + F k j) + F i j + F j i)
  · have e (G : Fin T.N → ℝ) : ∑ k ∈ T.S, G k = ∑ k ∈ (T.S.erase i).erase j, G k + G j + G i := by
      rw [sum_erase_add _ _ hj, sum_erase_add _ _ hi]
    rw [erase_diag, erase_diag]
    --> ⊢ (n - 2) * (n - 3) * (∑ i ∈ T.S, ∑ j ∈ T.S, F i j - ∑ i ∈ T.S, F i i) = ∑ i_1 ∈ (T.S.erase i).erase j, ∑ j_1 ∈ (T.S.erase i).erase j, ((n - 2) * ((n - 3) * F i_1 j_1 + F i i_1 + F i_1 i + F j i_1 + F i_1 j) + F i j + F j i) - ∑ i_1 ∈ (T.S.erase i).erase j, ((n - 2) * ((n - 3) * F i_1 i_1 + F i i_1 + F i_1 i + F j i_1 + F i_1 j) + F i j + F j i)
    simp only [e, sum_add_distrib, ← mul_sum, sum_const, nsmul_eq_mul, card2 hi hj, hN]; ring
  --> ⊢ ∑ k ∈ (T.S.erase i).erase j, ∑ l ∈ ((T.S.erase i).erase j).erase k, ((n - 2) * ((n - 3) * F k l + F i k + F k i + F j k + F k j) + F i j + F j i) = …
  · exact sum_congr rfl fun k _ => sum_congr rfl fun l _ => by simp only [F, W, z_self, T.z_comm k i, T.z_comm k j, T.z_comm j i]

lemma M_pair (g : ℝ → ℝ) : T.M (fun z _ _ _ _ _ => g z) = (T.S.card - 2) * (T.S.card - 3) * ∑ i ∈ T.S, ∑ j ∈ T.S.erase i, g (T.z i j) := by
  simp only [mul_sum]
  --> ⊢ … = ∑ x ∈ T.S, ∑ i ∈ T.S.erase x, (↑(#T.S) - 2) * (↑(#T.S) - 3) * g (T.z x i)
  refine sum_congr rfl fun i hi => sum_congr rfl fun j hj => ?_
  --> i : Fin T.N;  hi : i ∈ T.S;  j : Fin T.N;  hj : j ∈ T.S.erase i
  --> ⊢ ∑ k ∈ (T.S.erase i).erase j, ∑ l ∈ ((T.S.erase i).erase j).erase k, (fun i j k l => (fun z x x_1 x_2 x_3 x_4 => g z) (T.z i j) (T.z i k) (T.z i l) (T.z j k) (T.z j l) (T.z k l)) i j k l = (↑(#T.S) - 2) * (↑(#T.S) - 3) * g (T.z i j)
  rw [erase_diag]; simp only [sum_const, nsmul_eq_mul, card2 hi hj]; /-> ⊢ (↑(#T.S) - 2) * ((↑(#T.S) - 2) * g (T.z i j)) - (↑(#T.S) - 2) * g (T.z i j) = … -/ ring
end Dirs

def gfun (s w : ℕ) (z : ℝ) : ℝ := ∑ l ∈ range 16, Numerics.star s w l * Leg l z
lemma legsum_has (c : ℕ → ℝ) : Has 16 (fun z => ∑ l ∈ range 16, c l * Leg l z) fun k => ∑ l ∈ range 16, c l * leg l k :=
  Has.sum fun l hl => Has.mul ⟨fun d hd => (leg_has l).1 d (by omega), (leg_has l).2⟩ _

open Dirs in
lemma sos_ok (T : Dirs) {s} (w c : ℕ) (h : T.Sep (zmax s)) (hn : (4 : ℝ) ≤ T.S.card) :
    0 ≤ ∑ i ∈ T.S, ∑ j ∈ T.S.erase i, gfun s w (T.z i j) +
      T.S.card * (T.S.card - 1) * (∑ k ∈ range (norb + 1), |residue s w c T.S.card k| + ideal c nideal) := by
  have h1 : T.total (fun k => residue s w c T.S.card k) ≤ (∑ k ∈ range (norb + 1), |residue s w c T.S.card k|) * T.M fun _ _ _ _ _ _ => 1 := by
    rw [sum_mul]; refine sum_le_sum fun k _ => (le_abs_self _).trans ?_
    --> k : ℕ;  x✝ : k ∈ range (norb + 1)
    --> ⊢ |(fun k => residue s w c (↑(#T.S)) k) k * T.val k| ≤ |residue s w c (↑(#T.S)) k| * T.M fun x x_1 x_2 x_3 x_4 x_5 => 1
    rw [abs_mul]; gcongr; unfold Dirs.val; split_ifs
    --> h✝ : k = norb  ⊢ |T.M fun x x_1 x_2 x_3 x_4 x_5 => 1| ≤ T.M fun x x_1 x_2 x_3 x_4 x_5 => 1
    · exact (abs_of_nonneg ((abs_nonneg _).trans (T.mom_abs 0 0 0 0 0 0))).le
    --> h✝ : ¬k = norb  ⊢ |T.coded (orbit k)| ≤ T.M fun x x_1 x_2 x_3 x_4 x_5 => 1
    · exact T.mom_abs ..
  --> h1 : (T.total fun k => residue s w c (↑(#T.S)) k) ≤ (∑ k ∈ range (norb + 1), |residue s w c (↑(#T.S)) k|) * T.M fun x x_1 x_2 x_3 x_4 x_5 => 1
  generalize ∑ k ∈ range (norb + 1), |residue s w c T.S.card k| = E at *
  --> E : ℝ;  h1 : (T.total fun k => residue s w c (↑(#T.S)) k) ≤ E * T.M fun x x_1 x_2 x_3 x_4 x_5 => 1
  --> ⊢ 0 ≤ ∑ i ∈ T.S, ∑ j ∈ T.S.erase i, gfun s w (T.z i j) + ↑(#T.S) * (↑(#T.S) - 1) * (E + ideal c nideal)
  have h2 : T.Dom (fun z _ _ _ _ _ => -gfun s w z) fun k => ∑ i ∈ range 16, pick k (-gpow s w i) i 0 0 0 0 0 :=
    (Dom.sum _ fun i => Dom.one ..).congr fun z _ _ _ _ _ => by simp [mono6, gfun, ← (legsum_has _).eq, pv, gpow]
  --> h2 : T.Dom (fun z x x_1 x_2 x_3 x_4 => -gfun s w z) fun k => ∑ i ∈ range 16, pick k (-gpow s w i) i 0 0 0 0 0
  have h3 : T.Dom (fun _ _ _ _ _ _ => -ideal c nideal) fun k => pick k (-ideal c nideal) 0 0 0 0 0 0 :=
    (Dom.one ..).congr (by simp [mono6])
  --> h3 : T.Dom (fun x x_1 x_2 x_3 x_4 x_5 => -ideal c nideal) fun k => pick k (-ideal c nideal) 0 0 0 0 0 0
  have h4 := sum_nonneg (s := range nideal) fun a _ => det_pos (T := T) (ideal c a) (expo a 0) (expo a 1) (expo a 2) (expo a 3) (expo a 4) (expo a 5)
  --> h4 : 0 ≤ ∑ i ∈ range nideal, T.total fun k => timesdet k (ideal c i) (expo i 0) (expo i 1) (expo i 2) (expo i 3) (expo i 4) (expo i 5)
  rw [← total_sum] at h4
  --> h4 : 0 ≤ T.total fun k => ∑ i ∈ range nideal, …
  simp only [residue, total_add] at h1
  --> h1 : (((T.total (squares c (zmax s)) + T.total (poles c (zmax s) ↑(#T.S)) + T.total (pairs c ↑(#T.S)) + T.total fun k => ∑ a ∈ range nideal, timesdet k (ideal c a) (expo a 0) (expo a 1) (expo a 2) (expo a 3) (expo a 4) (expo a 5)) + T.total fun k => ∑ i ∈ range 16, pick k (-gpow s w i) i 0 0 0 0 0) + T.total fun k => pick k (-ideal c nideal) 0 0 0 0 0 0) ≤ …
  rw [Dom, M_pair fun z => -gfun s w z] at h2
  --> h2 : (↑(#T.S) - 2) * (↑(#T.S) - 3) * ∑ i ∈ T.S, ∑ j ∈ T.S.erase i, -gfun s w (T.z i j) ≤ T.total …
  rw [Dom, M_pair fun _ => _, erase_diag] at h3
  --> h3 : (↑(#T.S) - 2) * (↑(#T.S) - 3) * (∑ i ∈ T.S, ∑ j ∈ T.S, -ideal c nideal - ∑ i ∈ T.S, -ideal c nideal) ≤ T.total …
  rw [M_pair fun _ => _, erase_diag] at h1
  --> h1 : … ≤ E * ((↑(#T.S) - 2) * (↑(#T.S) - 3) * (∑ i ∈ T.S, ∑ j ∈ T.S, 1 - ∑ i ∈ T.S, 1))
  simp only [sum_const, nsmul_eq_mul, sum_neg_distrib] at h1 h2 h3
  --> h1 : … ≤ E * ((↑(#T.S) - 2) * (↑(#T.S) - 3) * (↑(#T.S) * (↑(#T.S) * 1) - ↑(#T.S) * 1))
  --> h2 : (↑(#T.S) - 2) * (↑(#T.S) - 3) * -∑ x ∈ T.S, ∑ x_1 ∈ T.S.erase x, gfun s w (T.z x x_1) ≤ …
  --> h3 : (↑(#T.S) - 2) * (↑(#T.S) - 3) * (↑(#T.S) * (↑(#T.S) * -ideal c nideal) - ↑(#T.S) * -ideal c nideal) ≤ …
  refine le_of_mul_le_mul_left ?_ (by nlinarith : (0 : ℝ) < (T.S.card - 2) * (T.S.card - 3))
  --> ⊢ (↑(#T.S) - 2) * (↑(#T.S) - 3) * 0 ≤ (↑(#T.S) - 2) * (↑(#T.S) - 3) * (… + …)
  linarith [squares_pos h c, poles_pos h hn c, pairs_pos hn c]

lemma delsarte (T : Dirs) {s w n} (h : T.Sep (zmax s)) (H : T.S.card < 2 ∨ below 0 s w n (-1) (zmax s) = 0) :
    T.S.card * (T.S.card - 1) * starlp s w n 16 + T.S.card * lpslope s w n ≤
      ∑ i ∈ T.S, ∑ j ∈ T.S.erase i, gfun s w (T.z i j) + Numerics.star s w 16 * T.S.card := by
  have h1 : ∑ i ∈ T.S, ∑ j ∈ T.S.erase i, (∑ l ∈ range 16, |starlp s w n l| * Leg l (T.z i j) + starlp s w n 16) ≤
      ∑ i ∈ T.S, ∑ j ∈ T.S.erase i, gfun s w (T.z i j) := by
    refine sum_le_sum fun i hi => sum_le_sum fun j hj => ?_
    --> i : Fin T.N;  hi : i ∈ T.S;  j : Fin T.N;  hj : j ∈ T.S.erase i
    --> ⊢ ∑ l ∈ range 16, |starlp s w n l| * Leg l (T.z i j) + starlp s w n 16 ≤ gfun s w (T.z i j)
    have := below_ok (H.resolve_left (not_lt.2 (one_lt_card.2 ⟨j, (mem_erase.1 hj).2, i, hi, (mem_erase.1 hj).1⟩)))
      ((((legsum_has fun l => |starlp s w n l| - Numerics.star s w l).up (k := 0) (by norm_num)).add
        (Has.mono (starlp s w n 16) (k := 0) (by norm_num))).congr (fun _ => rfl) fun d => by
          --> d : ℕ
          --> ⊢ ((if d < 0 then 0 else ∑ l ∈ range 16, (|starlp s w n l| - Numerics.star s w l) * leg l (d - 0)) + if d = 0 then starlp s w n 16 else 0) = line 0 s w n d
          simp only [line, if_true, Nat.not_lt_zero, if_false, Nat.sub_zero]; congr 1
          --> ⊢ ∑ x ∈ range 16, (|starlp s w n x| - Numerics.star s w x) * leg x d = if d < 16 then ∑ l ∈ range 16, … * leg l d else 0
          split_ifs with hd; rfl; exact (legsum_has _).1 d (by omega)) (abs_le.1 (T.z_abs i j)).1 (h i hi j hj)
    --> this : (∑ l ∈ range 16, (|starlp s w n l| - Numerics.star s w l) * Leg l (T.z i j)) * T.z i j ^ 0 + starlp s w n 16 * T.z i j ^ 0 ≤ 0
    simp only [sub_mul, sum_sub_distrib] at this
    --> this : (∑ x ∈ range 16, |starlp s w n x| * Leg x (T.z i j)) * T.z i j ^ 0 - (∑ x ∈ range 16, Numerics.star s w x * Leg x (T.z i j)) * T.z i j ^ 0 + starlp s w n 16 * T.z i j ^ 0 ≤ 0
    unfold gfun; /-> ⊢ … ≤ ∑ l ∈ range 16, Numerics.star s w l * Leg l (T.z i j) -/ linarith
  have h2 : 0 ≤ ∑ i ∈ T.S, ∑ j ∈ T.S, ∑ l ∈ range 16, |starlp s w n l| * Leg l (T.z i j) := by
    rw [sum_congr rfl fun _ _ => sum_comm, sum_comm]; simp only [← mul_sum]
    --> ⊢ 0 ≤ ∑ x ∈ range 16, |starlp s w n x| * ∑ i ∈ T.S, ∑ i_1 ∈ T.S, Leg x (T.z i i_1)
    exact sum_nonneg fun l hl => mul_nonneg (abs_nonneg _) (by simpa [Dirs.z] using Leg_psd' T.S (mem_range.1 hl) T.u T.unit 1)
  rw [erase_diag] at h1
  --> h1 : ∑ i ∈ T.S, ∑ j ∈ T.S, … - ∑ i ∈ T.S, (∑ l ∈ range 16, |starlp s w n l| * Leg l (T.z i i) + starlp s w n 16) ≤ …
  simp only [sum_add_distrib, Dirs.z_self, Leg_one, mul_one, sum_const, nsmul_eq_mul] at h1
  --> h1 : ∑ x ∈ T.S, ∑ x_1 ∈ T.S, ∑ l ∈ range 16, |starlp s w n l| * Leg l (T.z x x_1) + ↑(#T.S) * (↑(#T.S) * starlp s w n 16) - (↑(#T.S) * ∑ x ∈ range 16, |starlp s w n x| + ↑(#T.S) * starlp s w n 16) ≤ …
  unfold lpslope; /-> ⊢ … + ↑(#T.S) * (Numerics.star s w 16 - ∑ l ∈ range 16, |starlp s w n l|) ≤ … -/ linarith

/-- An inequality for all subsets extends to fractional weights. -/
lemma multilinear {N} (g : Fin N → Fin N → ℝ) (hg : ∀ i, g i i = 0) (w : Fin N → ℝ) (hw : ∀ i, 0 ≤ w i ∧ w i ≤ 1) (S : Finset (Fin N)) :
    ∀ (a : Fin N → ℝ) (b : ℝ), (∀ T ⊆ S, 0 ≤ ∑ i ∈ T, ∑ j ∈ T, g i j + ∑ i ∈ T, a i + b) →
      0 ≤ ∑ i ∈ S, ∑ j ∈ S, w i * w j * g i j + ∑ i ∈ S, w i * a i + b := by
  induction S using Finset.induction_on with
  --> ⊢ ∀ (a : Fin N → ℝ) (b : ℝ), (∀ T ⊆ ∅, …) → 0 ≤ ∑ i ∈ ∅, ∑ j ∈ ∅, w i * w j * g i j + ∑ i ∈ ∅, w i * a i + b
  | empty => simp
  | insert k S hk ih =>
    --> k : Fin N;  hk : k ∉ S
    --> ih : ∀ (a : Fin N → ℝ) (b : ℝ), (∀ T ⊆ S, 0 ≤ ∑ i ∈ T, ∑ j ∈ T, g i j + ∑ i ∈ T, a i + b) → 0 ≤ ∑ i ∈ S, ∑ j ∈ S, w i * w j * g i j + ∑ i ∈ S, w i * a i + b
    --> ⊢ ∀ (a : Fin N → ℝ) (b : ℝ), (∀ T ⊆ insert k S, …) → 0 ≤ ∑ i ∈ insert k S, ∑ j ∈ insert k S, w i * w j * g i j + ∑ i ∈ insert k S, w i * a i + b
    intro a b h
    --> a : Fin N → ℝ;  b : ℝ;  h : ∀ T ⊆ insert k S, 0 ≤ ∑ i ∈ T, ∑ j ∈ T, g i j + ∑ i ∈ T, a i + b
    have h0 := ih a b fun T hT => h T (hT.trans (subset_insert _ _))
    --> h0 : 0 ≤ ∑ i ∈ S, ∑ j ∈ S, w i * w j * g i j + ∑ i ∈ S, w i * a i + b
    have h1 := ih (fun i => a i + g k i + g i k) (b + a k) fun T hT => by
      --> T : Finset (Fin N);  hT : T ⊆ S
      --> ⊢ 0 ≤ ∑ i ∈ T, ∑ j ∈ T, g i j + ∑ i ∈ T, (a i + g k i + g i k) + (b + a k)
      have := h (insert k T) (insert_subset_insert _ hT)
      --> this : 0 ≤ ∑ i ∈ insert k T, ∑ j ∈ insert k T, g i j + ∑ i ∈ insert k T, a i + b
      simp only [sum_insert (notMem_mono hT hk), sum_add_distrib, hg] at this ⊢; /-> this : 0 ≤ 0 + ∑ j ∈ T, g k j + (∑ x ∈ T, g x k + ∑ x ∈ T, ∑ j ∈ T, g x j) + (a k + ∑ i ∈ T, a i) + b  ⊢ 0 ≤ ∑ i ∈ T, ∑ j ∈ T, g i j + (∑ x ∈ T, a x + ∑ x ∈ T, g k x + ∑ x ∈ T, g x k) + (b + a k) -/ linarith
    --> h1 : 0 ≤ ∑ i ∈ S, ∑ j ∈ S, w i * w j * g i j + ∑ i ∈ S, w i * (a i + g k i + g i k) + (b + a k)
    simp only [mul_add, sum_add_distrib] at h1
    --> h1 : 0 ≤ ∑ i ∈ S, ∑ j ∈ S, w i * w j * g i j + (∑ x ∈ S, w x * a x + ∑ x ∈ S, w x * g k x + ∑ x ∈ S, w x * g x k) + (b + a k)
    simp only [sum_insert hk, sum_add_distrib, hg, mul_comm (w _) (w k), mul_assoc (w k), ← mul_sum]
    --> ⊢ 0 ≤ w k * (w k * 0) + w k * ∑ i ∈ S, w i * g k i + (w k * ∑ i ∈ S, w i * g i k + ∑ x ∈ S, ∑ j ∈ S, w x * w j * g x j) + (w k * a k + ∑ i ∈ S, w i * a i) + b
    linarith [mul_nonneg (hw k).1 h1, mul_nonneg (sub_nonneg.2 (hw k).2) h0]
end

/-! ## The projections in the void inequality, in closed form -/
noncomputable section
open Finset Numerics MeasureTheory

lemma int_sum {n : ℕ} {f : ℕ → ℝ → ℝ} {a b : ℝ} (h : ∀ i, Continuous (f i) := by fun_prop) :
    ∫ t in a..b, ∑ i ∈ range n, f i t = ∑ i ∈ range n, ∫ t in a..b, f i t :=
  intervalIntegral.integral_finsetSum fun i _ => (h i).intervalIntegrable _ _

lemma int_cut (F : ℝ → ℝ) {u v : ℝ} (h : u ≤ v) (B : ℝ) :
    ∫ t in u..v, (if t ≤ B then F t else 0) = ∫ t in min u B..min v B, F t := by
  rw [intervalIntegral.integral_of_le h, intervalIntegral.integral_of_le (min_le_min_right B h)]
  --> ⊢ ∫ (x : ℝ) in Set.Ioc u v, if x ≤ B then F x else 0 ∂volume = ∫ (x : ℝ) in Set.Ioc (min u B) (min v B), F x ∂volume
  refine (setIntegral_indicator (f := F) (measurableSet_Iic (a := B))).trans ?_
  --> ⊢ ∫ (x : ℝ) in Set.Ioc u v ∩ Set.Iic B, F x ∂volume = ∫ (x : ℝ) in Set.Ioc (min u B) (min v B), F x ∂volume
  congr 2; ext t; simp only [Set.mem_inter_iff, Set.mem_Ioc, Set.mem_Iic]; /-> t : ℝ  ⊢ (u < t ∧ t ≤ v) ∧ t ≤ B ↔ min u B < t ∧ t ≤ min v B -/ grind

def ovl (v s m h : ℕ) (c : ℝ) : ℝ := ∫ t in Numerics.sign h * width s m..rho - c, pv 24 (ec v s m) t * pv 24 (ac v) (t + c)
lemma ovl_eq (v s m h : ℕ) (c) : pv 48 (overlap v s m h) c = ovl v s m h c := by
  refine ((Has.sum (n := 24) fun j hj => Has.sum (n := 24) fun k hk => Has.sum (n := k + 1) fun i hi =>
    ((((Has.pow rho (-1) (lt_add_one (j + i + 1))).sub (Has.pow (Numerics.sign h * width s m) 0 (lt_add_one (j + i + 1)))).mul
      (1 / ((j + i : ℕ) + 1))).mul (ec v s m j * ac v k * binom k i)).up (D := 48) (k := k - i) (by omega)).eq c).trans ?_
  --> ⊢ ∑ i ∈ range 24, ∑ i_1 ∈ range 24, ∑ i_2 ∈ range (i_1 + 1), ec v s m i * ac v i_1 * binom i_1 i_2 * (1 / (↑(i + i_2) + 1) * ((rho + -1 * c) ^ (i + i_2 + 1) - (sign h * width s m + 0 * c) ^ (i + i_2 + 1))) * c ^ (i_1 - i_2) = ovl v s m h c
  have e (t) : pv 24 (ec v s m) t * pv 24 (ac v) (t + c) =
      ∑ j ∈ range 24, ∑ k ∈ range 24, ∑ i ∈ range (k + 1), ec v s m j * ac v k * binom k i * c ^ (k - i) * t ^ (j + i) := by
    simp only [pv, sum_mul_sum]; simp only [add_pow, mul_sum, binom]
    --> ⊢ ∑ x ∈ range 24, ∑ x_1 ∈ range 24, ∑ i ∈ range (x_1 + 1), ec v s m x * t ^ x * (ac v x_1 * (t ^ i * c ^ (x_1 - i) * ↑(x_1.choose i))) = ∑ j ∈ range 24, ∑ k ∈ range 24, ∑ i ∈ range (k + 1), ec v s m j * ac v k * ↑(k.choose i) * c ^ (k - i) * t ^ (j + i)
    exact sum_congr rfl fun _ _ => sum_congr rfl fun _ _ => sum_congr rfl fun _ _ => by ring
  simp only [ovl, e]
  --> ⊢ … = ∫ (t : ℝ) in sign h * width s m..rho - c, ∑ j ∈ range 24, ∑ k ∈ range 24, ∑ i ∈ range (k + 1), ec v s m j * ac v k * binom k i * c ^ (k - i) * t ^ (j + i)
  iterate 3 (rw [int_sum]; refine sum_congr rfl fun _ _ => ?_)
  --> x✝⁴ : x✝⁵ ∈ range 24;  x✝² : x✝³ ∈ range 24;  x✝ : x✝¹ ∈ range (x✝³ + 1)
  --> ⊢ ec v s m x✝⁵ * ac v x✝³ * binom x✝³ x✝¹ * (1 / (↑(x✝⁵ + x✝¹) + 1) * ((rho + -1 * c) ^ (x✝⁵ + x✝¹ + 1) - (sign h * width s m + 0 * c) ^ (x✝⁵ + x✝¹ + 1))) * c ^ (x✝³ - x✝¹) = ∫ (t : ℝ) in sign h * width s m..rho - c, ec v s m x✝⁵ * ac v x✝³ * binom x✝³ x✝¹ * c ^ (x✝³ - x✝¹) * t ^ (x✝⁵ + x✝¹)
  rw [intervalIntegral.integral_const_mul, integral_pow, zero_mul, add_zero, neg_one_mul, ← sub_eq_add_neg]; /-> ⊢ … * (1 / (↑(x✝⁵ + x✝¹) + 1) * ((rho - c) ^ (x✝⁵ + x✝¹ + 1) - (sign h * width s m) ^ (x✝⁵ + x✝¹ + 1))) * c ^ (x✝³ - x✝¹) = … * (((rho - c) ^ (x✝⁵ + x✝¹ + 1) - (sign h * width s m) ^ (x✝⁵ + x✝¹ + 1)) / (↑(x✝⁵ + x✝¹) + 1)) -/ ring

lemma part_has (v s m h f : ℕ) : Has 56 (fun r => ∑ k ∈ range 8, ∑ d ∈ range 48, leg (m % 8) k * overlap v s m h d / ((d + k : ℕ) + 1) *
    (f * (rho - Numerics.sign h * width s m) + (1 - f) * r) ^ (d + k + 1) * r ^ (7 - k)) (part v s m h f) :=
  Has.sum fun k hk => Has.sum fun d hd => ((Has.pow _ _ (lt_add_one _)).mul _).up (by omega)
lemma beta_has (v s m lo hi) : Has 56 (pv 56 (beta v s m lo hi)) (beta v s m lo hi) :=
  Has.of ((part_has ..).sub (part_has ..)).1

lemma part_eq (v) {s m h : ℕ} {lo hi r : ℝ} (H : side s m h lo hi < 2) (h1 : lo ≤ r) (h2 : r ≤ hi) (hr : 0 < r) :
    pv 56 (part v s m h (side s m h lo hi)) r =
      r ^ 7 * ∫ c in 0..min r (rho - Numerics.sign h * width s m), ovl v s m h c * Leg (m % 8) (c / r) := by
  rw [(part_has ..).eq, show side s m h lo hi * (rho - Numerics.sign h * width s m) + (1 - side s m h lo hi) * r =
    min r (rho - Numerics.sign h * width s m) by
      unfold side at *; split_ifs at H ⊢ with a b
      --> a : hi ≤ rho - sign h * width s m;  H : 0 < 2
      --> ⊢ ↑0 * (rho - sign h * width s m) + (1 - ↑0) * r = min r (rho - sign h * width s m)
      · simp [h2.trans a]
      --> a : ¬hi ≤ rho - sign h * width s m;  b : rho - sign h * width s m ≤ lo;  H : 1 < 2
      --> ⊢ ↑1 * (rho - sign h * width s m) + (1 - ↑1) * r = min r (rho - sign h * width s m)
      · simp [min_eq_right (b.trans h1)]
      --> a : ¬hi ≤ rho - sign h * width s m;  b : ¬rho - sign h * width s m ≤ lo;  H : 2 < 2
      --> ⊢ ↑2 * (rho - sign h * width s m) + (1 - ↑2) * r = min r (rho - sign h * width s m)
      · omega]
  --> ⊢ ∑ k ∈ range 8, ∑ d ∈ range 48, leg (m % 8) k * overlap v s m h d / (↑(d + k) + 1) * min r (rho - sign h * width s m) ^ (d + k + 1) * r ^ (7 - k) = …
  have e (c) : ovl v s m h c * Leg (m % 8) (c / r) = ∑ k ∈ range 8, ∑ d ∈ range 48, leg (m % 8) k * overlap v s m h d / r ^ k * c ^ (d + k) := by
    rw [← ovl_eq, leg_pv (Nat.mod_lt m (by norm_num)), mul_comm, pv, pv, sum_mul_sum]
    --> ⊢ ∑ i ∈ range 8, ∑ j ∈ range 48, leg (m % 8) i * (c / r) ^ i * (overlap v s m h j * c ^ j) = …
    exact sum_congr rfl fun _ _ => sum_congr rfl fun _ _ => by ring
  simp only [e]
  --> ⊢ … = r ^ 7 * ∫ (c : ℝ) in 0..min r (rho - sign h * width s m), ∑ k ∈ range 8, ∑ d ∈ range 48, leg (m % 8) k * overlap v s m h d / r ^ k * c ^ (d + k)
  rw [int_sum, mul_sum]; refine sum_congr rfl fun k hk => ?_
  --> k : ℕ;  hk : k ∈ range 8
  --> ⊢ … = r ^ 7 * ∫ (t : ℝ) in 0..min r (rho - sign h * width s m), ∑ d ∈ range 48, … * t ^ (d + k)
  rw [int_sum, mul_sum]; refine sum_congr rfl fun d _ => ?_
  --> d : ℕ;  x✝ : d ∈ range 48  ⊢ … = r ^ 7 * ∫ (t : ℝ) in 0..min r (rho - sign h * width s m), …
  rw [intervalIntegral.integral_const_mul, integral_pow, zero_pow (by omega), sub_zero, ← pow_sub_mul_pow r (by grind : k ≤ 7)]
  --> ⊢ … = r ^ (7 - k) * r ^ k * (… * (min r (rho - sign h * width s m) ^ (d + k + 1) / (↑(d + k) + 1)))
  field_simp

/-- `e` and `a` are the mode `m` and the profile `v`. -/
structure Mode (v s m : ℕ) (e a : Prof) : Prop where
  eh : e.h = width s m
  ah : a.h = rho
  le : width s m ≤ rho
  ep : ∀ t, e.p t = pv 24 (ec v s m) t
  ap : ∀ t, a.p t = pv 24 (ac v) t
  par : ∀ t, e.p (-t) = -(-1) ^ (m % 8) * e.p t

lemma ac_odd (v t) : pv 24 (ac v) (-t) = -pv 24 (ac v) t := by
  rw [pv, pv, ← sum_neg_distrib]; refine sum_congr rfl fun k _ => ?_
  --> k : ℕ;  x✝ : k ∈ range 24  ⊢ ac v k * (-t) ^ k = -(ac v k * t ^ k)
  rcases Nat.mod_two_eq_zero_or_one k with h | h
  --> h : k % 2 = 0
  · simp [ac, h]
  --> h : k % 2 = 1
  · rw [(Nat.odd_iff.2 h).neg_pow, mul_neg]
lemma Prof.f_neg {a : Prof} {k : ℝ} (h : ∀ t, a.p (-t) = k * a.p t) (t) : a.f (-t) = k * a.f t := by
  rcases le_or_gt |t| a.h with H | H
  --> H : |t| ≤ a.h
  · rw [a.f_in H, a.f_in (by simpa), h]
  --> H : a.h < |t|
  · rw [a.f_out H, a.f_out (by simpa), mul_zero]

namespace Mode
variable {v s m : ℕ} {e a : Prof} (M : Mode v s m e a)
include M
lemma corr_eq {c} (hc : 0 ≤ c) : e.corr a c = (if c ≤ rho - Numerics.sign 1 * width s m then ovl v s m 1 c else 0) -
    if c ≤ rho - Numerics.sign 0 * width s m then ovl v s m 0 c else 0 := by
  have pos := e.pos; have le := M.le; rw [M.eh] at pos
  --> pos : 0 < width s m;  le : width s m ≤ rho
  have e1 (h) : (if c ≤ rho - Numerics.sign h * width s m then ovl v s m h c else 0) =
      ∫ t in min (Numerics.sign h * width s m) (rho - c)..rho - c, pv 24 (ec v s m) t * pv 24 (ac v) (t + c) := by
    split_ifs
    --> h✝ : c ≤ rho - sign h * width s m  ⊢ ovl v s m h c = …
    · rw [min_eq_left (by linarith), ovl]
    --> h✝ : ¬c ≤ rho - sign h * width s m
    --> ⊢ 0 = ∫ (t : ℝ) in min (sign h * width s m) (rho - c)..rho - c, pv 24 (ec v s m) t * pv 24 (ac v) (t + c)
    · rw [min_eq_right (by linarith), intervalIntegral.integral_same]
  rw [e1, e1, Prof.corr, Prof.int_eq, M.eh, intervalIntegral.integral_congr (g := fun t => if t ≤ rho - c then pv 24 (ec v s m) t * pv 24 (ac v) (t + c) else 0),
    int_cut _ (by linarith), eq_sub_iff_add_eq, show Numerics.sign 0 = 1 by simp [Numerics.sign], show Numerics.sign 1 = -1 by norm_num [Numerics.sign],
    one_mul, neg_one_mul, intervalIntegral.integral_add_adjacent_intervals]
  --> ⊢ IntervalIntegrable (fun t => pv 24 (ec v s m) t * pv 24 (ac v) (t + c)) volume (min (-width s m) (rho - c)) (min (width s m) (rho - c))
  iterate 2 exact Continuous.intervalIntegrable (by fun_prop) _ _
  --> ⊢ Set.EqOn (fun t => e.p t * a.f (t + c)) (fun t => if t ≤ rho - c then pv 24 (ec v s m) t * pv 24 (ac v) (t + c) else 0) (Set.uIcc (-width s m) (width s m))
  intro t ht; rw [Set.uIcc_of_le (by linarith)] at ht
  --> t : ℝ;  ht : t ∈ Set.Icc (-width s m) (width s m)  ⊢ (fun t => e.p t * a.f (t + c)) t = … t
  simp only [Prof.f, Set.indicator_apply, Set.mem_Icc, M.ah, M.ap, M.ep, (by linarith [ht.1] : -rho ≤ t + c), true_and,
    le_sub_iff_add_le, mul_ite, mul_zero]

lemma cut_nonneg {h} (hh : h < 2) : 0 ≤ rho - Numerics.sign h * width s m := by
  have pos := e.pos; have le := M.le; rw [M.eh] at pos
  --> pos : 0 < width s m;  le : width s m ≤ rho
  interval_cases h <;> norm_num [Numerics.sign] <;> linarith

lemma avg0 : avg (e.corr a) (m % 8) 0 = if m % 8 = 0 then overlap v s m 1 0 - overlap v s m 0 0 else 0 := by
  rw [avg_zero _ (by omega), M.corr_eq le_rfl, if_pos (M.cut_nonneg one_lt_two), if_pos (M.cut_nonneg two_pos),
    ← ovl_eq, ← ovl_eq, pv_zero, pv_zero]

lemma avg_eq {lo hi r} (H : sided s m lo hi < 2) (h1 : lo ≤ r) (h2 : r ≤ hi) (hr : 0 < r) :
    pv 56 (beta v s m lo hi) r = r ^ 8 * avg (e.corr a) (m % 8) r := by
  have par (c) : e.corr a (-c) = (-1) ^ (m % 8) * e.corr a c := by
    rw [Prof.corr, ← integral_neg_eq_self, Prof.corr, ← integral_const_mul]
    --> ⊢ ∫ (x : ℝ), e.f (-x) * a.f (-x + -c) = ∫ (a_1 : ℝ), (-1) ^ (m % 8) * (e.f a_1 * a.f (a_1 + c))
    congr 1; ext t
    --> t : ℝ  ⊢ e.f (-t) * a.f (-t + -c) = (-1) ^ (m % 8) * (e.f t * a.f (t + c))
    rw [← neg_add, Prof.f_neg M.par, a.f_neg (k := -1) (by simp [M.ap, ac_odd])]; /-> ⊢ -(-1) ^ (m % 8) * e.f t * (-1 * a.f (t + c)) = (-1) ^ (m % 8) * (e.f t * a.f (t + c)) -/ ring
  let G (h : ℕ) (c : ℝ) := if c ≤ rho - Numerics.sign h * width s m then ovl v s m h c * Leg (m % 8) (c / r) else 0
  have hG (h) : Continuous (G h) :=
    Continuous.if_le (by simp only [← ovl_eq]; fun_prop) continuous_const continuous_id continuous_const (by simp [ovl])
  rw [sided, max_lt_iff] at H
  --> H : side s m 0 lo hi < 2 ∧ side s m 1 lo hi < 2
  rw [pow_succ, mul_assoc, avg_fold (by fun_prop) _ hr.ne', intervalIntegral.integral_congr (g := fun c => G 1 c - G 0 c),
    intervalIntegral.integral_sub ((hG 1).intervalIntegrable _ _) ((hG 0).intervalIntegrable _ _), int_cut _ hr.le, int_cut _ hr.le,
    min_eq_left (M.cut_nonneg one_lt_two), min_eq_left (M.cut_nonneg two_pos), mul_sub, ← part_eq v H.1 h1 h2 hr, ← part_eq v H.2 h1 h2 hr]
  --> ⊢ pv 56 (beta v s m lo hi) r = pv 56 (part v s m 1 (side s m 1 lo hi)) r - pv 56 (part v s m 0 (side s m 0 lo hi)) r
  · simp only [pv, beta, sub_mul, sum_sub_distrib]
  --> ⊢ Set.EqOn (fun c => (e.corr a c + (-1) ^ (m % 8) * e.corr a (-c)) / 2 * Leg (m % 8) (c / r)) (fun c => G 1 c - G 0 c) (Set.uIcc 0 r)
  intro c hc; rw [Set.uIcc_of_le hr.le] at hc
  --> c : ℝ;  hc : c ∈ Set.Icc 0 r  ⊢ … c = (fun c => G 1 c - G 0 c) c
  dsimp only [G]
  --> ⊢ … = (if c ≤ rho - sign 1 * width s m then ovl v s m 1 c * Leg (m % 8) (c / r) else 0) - if c ≤ rho - sign 0 * width s m then ovl v s m 0 c * Leg (m % 8) (c / r) else 0
  rw [par, ← mul_assoc, ← mul_pow, M.corr_eq hc.1]; /-> ⊢ (((if c ≤ rho - sign 1 * width s m then ovl v s m 1 c else 0) - if c ≤ rho - sign 0 * width s m then ovl v s m 0 c else 0) + (-1 * -1) ^ (m % 8) * ((if c ≤ rho - sign 1 * width s m then ovl v s m 1 c else 0) - if c ≤ rho - sign 0 * width s m then ovl v s m 0 c else 0)) / 2 * Leg (m % 8) (c / r) = … -/ split_ifs <;> simp [sub_mul]
end Mode

def prof (v : ℕ) (pos : 0 < rho) : Prof := ⟨rho, pv 24 (ac v), pos, by fun_prop⟩
lemma prof_van (v pos) : (prof v pos).Van 1 := by
  intro k hk; obtain rfl : k = 0 := by omega
  --> ⊢ ∫ (t : ℝ), t ^ 0 * (prof v pos).f t = 0
  have := integral_neg_eq_self (prof v pos).f volume
  --> this : ∫ (x : ℝ), (prof v pos).f (-x) = ∫ (x : ℝ), (prof v pos).f x
  simp only [(prof v pos).f_neg (k := -1) (by simp [prof, ac_odd]), integral_const_mul] at this
  --> this : -1 * ∫ (a : ℝ), (prof v pos).f a = ∫ (a : ℝ), (prof v pos).f a
  simp only [pow_zero, one_mul]; /-> ⊢ ∫ (t : ℝ), (prof v pos).f t = 0 -/ linarith
lemma mode_self (v pos) : Mode v 0 24 (prof v pos) (prof v pos) :=
  ⟨rfl, rfl, le_rfl, fun _ => rfl, fun _ => rfl, by simp [prof, ac_odd]⟩
lemma mode_leg (v pos) {s m} (hm : m < 24) (h0 : 0 < rad s) (le : rad s ≤ rho) : Mode v s m (Prof.leg _ h0 (vn m)) (prof v pos) := by
  refine ⟨(if_neg hm.ne).symm, rfl, by rwa [width, if_neg hm.ne], fun t => ?_, fun _ => rfl, fun t => ?_⟩
  --> t : ℝ  ⊢ (Prof.leg (rad s) h0 (vn m)).p t = pv 24 (ec v s m) t
  · refine (leg_pv (D := 24) (by unfold vn; omega) _).trans (sum_congr rfl fun j _ => ?_)
    --> j : ℕ;  x✝ : j ∈ range 24  ⊢ leg (vn m) j * (t / rad s) ^ j = ec v s m j * t ^ j
    rw [ec, if_neg hm.ne, vn]; /-> ⊢ leg (m % 8 + 1 + 2 * (m / 8)) j * (t / rad s) ^ j = leg (m % 8 + 1 + 2 * (m / 8)) j / rad s ^ j * t ^ j -/ ring
  --> t : ℝ  ⊢ (Prof.leg (rad s) h0 (vn m)).p (-t) = -(-1) ^ (m % 8) * (Prof.leg (rad s) h0 (vn m)).p t
  · simp [Prof.leg, neg_div, Leg_neg, vn, pow_add, pow_mul]
end

/-! ## Adding up the inequalities -/
noncomputable section
open Finset Numerics
open scoped RealInnerProductSpace

open Classical in
def cell (r : ℝ) : ℕ := Nat.findGreatest (edge · ≤ r) nc
/-- A function of the distance, given by a polynomial on each cell. -/
def radial (C : ℕ → ℕ → ℝ) (r : ℝ) : ℝ := if cell r < nr then pv 7 (C (cell r)) r else 0
def inr (r : ℝ) : ℝ := if cell r < nr then 1 else 0
def Sqr (s t u : ℕ) (a b z : ℝ) : ℝ := kval (square s t u (cell a) (cell b)) (cell a) (cell b) a b z
def Ker (s t u : ℕ) (a b z : ℝ) : ℝ := kval (kernel s t u (cell a) (cell b)) (cell a) (cell b) a b z

lemma pv2_add (G H : ℕ → ℕ → ℝ) (a b) : pv2 (fun i j => G i j + H i j) a b = pv2 G a b + pv2 H a b := by
  simp only [pv2, add_mul, sum_add_distrib]
lemma pv2_sum (n) (G : ℕ → ℕ → ℕ → ℝ) (a b) : pv2 (fun i j => ∑ r ∈ range n, G r i j) a b = ∑ r ∈ range n, pv2 (G r) a b := by
  simp only [pv2, sum_mul]; /-> ⊢ ∑ x ∈ range 7, ∑ x_1 ∈ range 7, ∑ i ∈ range n, G i x x_1 * (a ^ x * b ^ x_1) = ∑ r ∈ range n, ∑ i ∈ range 7, ∑ j ∈ range 7, G r i j * (a ^ i * b ^ j) -/ exact (sum_congr rfl fun _ _ => sum_comm).trans sum_comm
lemma pv2_mul (c) (G : ℕ → ℕ → ℝ) (a b) : pv2 (fun i j => c * G i j) a b = c * pv2 G a b := by simp only [pv2, mul_sum, mul_assoc]
lemma pv2_prod (f g : ℕ → ℝ) (a b) : pv2 (fun i j => f i * g j) a b = pv 7 f a * pv 7 g b := by
  simp only [pv2, pv, sum_mul_sum]; /-> ⊢ ∑ x ∈ range 7, ∑ x_1 ∈ range 7, f x * g x_1 * (a ^ x * b ^ x_1) = ∑ i ∈ range 7, ∑ j ∈ range 7, f i * a ^ i * (g j * b ^ j) -/ exact sum_congr rfl fun _ _ => sum_congr rfl fun _ _ => by ring
lemma pv2_ite (p : Prop) [Decidable p] (G : ℕ → ℕ → ℝ) (a b) : pv2 (fun i j => if p then G i j else 0) a b = if p then pv2 G a b else 0 := by
  split_ifs <;> simp [pv2]
lemma pv2_const (l : ℕ) (c a b : ℝ) : pv2 (fun i j => if l = 0 ∧ j = 0 ∧ i = 0 then c else 0) a b = if l = 0 then c else 0 := by
  simp [pv2, ite_and]

lemma Sq_eq (s t u a b z) : Sqr s t u a b z =
    ∑ l ∈ range 16, ∑ r ∈ range rank, radial (vc s t · l r) a * radial (vc s u · l r) b * Leg l z +
    ∑ v ∈ range nv, ∑ m ∈ range 24, ((eta - 1) * Numerics.sign t * Numerics.sign u * (radial (gc v s · m) a * radial (gc v s · m) b) * Leg (m % 8) z +
      eps * inr a * (eps * inr b) / eta) := by
  unfold Sqr kval square radial inr
  by_cases ha : cell a < nr; swap; /-> ha : ¬cell a < nr  ⊢ (long) -/ · simp [ha]
  --> ha : cell a < nr  ⊢ (long)
  by_cases hb : cell b < nr; swap; /-> hb : ¬cell b < nr  ⊢ (long) -/ · simp [hb]
  --> hb : cell b < nr  ⊢ (long)
  simp only [ha, hb, and_self, if_true, pv2_add, pv2_sum, pv2_const, pv2_ite, pv2_mul, pv2_prod, add_mul, sum_add_distrib, sum_mul, add_assoc]
  congr 2
  --> ⊢ ∑ x ∈ range 16, ∑ x_1 ∈ range nv, ∑ i ∈ range 24, (if i % 8 = x then (eta - 1) * sign t * sign u * (pv 7 (gc x_1 s (cell a) i) a * pv 7 (gc x_1 s (cell b) i) b) else 0) * Leg x z = ∑ x ∈ range nv, ∑ x_1 ∈ range 24, (eta - 1) * sign t * sign u * (pv 7 (gc x s (cell a) x_1) a * pv 7 (gc x s (cell b) x_1) b) * Leg (x_1 % 8) z
  · refine sum_comm.trans (sum_congr rfl fun _ _ => sum_comm.trans (sum_congr rfl fun m _ => ?_))
    --> x✝¹ : x✝² ∈ range nv;  m : ℕ;  x✝ : m ∈ range 24
    --> ⊢ ∑ x ∈ range 16, (if m % 8 = x then (eta - 1) * sign t * sign u * (pv 7 (gc x✝² s (cell a) m) a * pv 7 (gc x✝² s (cell b) m) b) else 0) * Leg x z = (eta - 1) * sign t * sign u * (pv 7 (gc x✝² s (cell a) m) a * pv 7 (gc x✝² s (cell b) m) b) * Leg (m % 8) z
    simp [(by omega : m % 8 < 16)]
  --> ⊢ ∑ x ∈ range 16, (if x = 0 then ↑nv * (24 * (eps * eps / eta)) else 0) * Leg x z = ∑ x ∈ range nv, ∑ x ∈ range 24, eps * 1 * (eps * 1) / eta
  · simp [Leg]
lemma Sq_symm (s t u a b z) : Sqr s t u a b z = Sqr s u t b a z := by
  rw [Sq_eq, Sq_eq]; congr 1 <;> exact sum_congr rfl fun _ _ => sum_congr rfl fun _ _ => by ring
lemma Ker_eq (s t u a b z) : Ker s t u a b z = Sqr s t u a b z + ∑ w ∈ range nw, radial (wc w t) a * radial (wc w u) b * gfun s w z := by
  unfold Ker Sqr kval kernel radial gfun
  by_cases ha : cell a < nr; swap; · simp [ha]
  --> ha : cell a < nr  ⊢ (long)
  by_cases hb : cell b < nr; swap; · simp [hb]
  --> hb : cell b < nr  ⊢ (long)
  simp only [ha, hb, and_self, if_true, pv2_add, pv2_sum, pv2_mul, pv2_prod, add_mul, sum_add_distrib, sum_mul, mul_sum]
  --> ⊢ ∑ x ∈ range 16, pv2 (square s t u (cell a) (cell b) x) a b * Leg x z + ∑ x ∈ range 16, ∑ i ∈ range nw, Numerics.star s i x * (pv 7 (wc i t (cell a)) a * pv 7 (wc i u (cell b)) b) * Leg x z = ∑ x ∈ range 16, pv2 (square s t u (cell a) (cell b) x) a b * Leg x z + ∑ x ∈ range nw, ∑ i ∈ range 16, pv 7 (wc x t (cell a)) a * pv 7 (wc x u (cell b)) b * (Numerics.star s x i * Leg i z)
  exact congrArg _ (sum_comm.trans (sum_congr rfl fun _ _ => sum_congr rfl fun _ _ => by ring))
lemma Ker_symm (s t u a b z) : Ker s t u a b z = Ker s u t b a z := by
  rw [Ker_eq, Ker_eq, Sq_symm]; /-> ⊢ Sqr s u t b a z + ∑ w ∈ range nw, radial (wc w t) a * radial (wc w u) b * gfun s w z = Sqr s u t b a z + ∑ w ∈ range nw, radial (wc w u) b * radial (wc w t) a * gfun s w z -/ simp only [mul_comm (radial _ a)]

def two (s t : ℕ) (r : ℝ) : ℝ := ∑ m ∈ range 3, avg (steps2 nstep (step m s) (step m t)) 0 (256 * r)
def voidp (r : ℝ) : ℝ := ∑ v ∈ range nv, if h : 0 < rho then avg ((prof v h).corr (prof v h)) 0 r else 0
def diagp (s t : ℕ) (r : ℝ) : ℝ := Sqr s t t r r 1 + 2 * Sqr s 0 t 0 r 1 + ∑ w ∈ range nw, radial (wc w t) r * Numerics.star s w 16
/-- All the terms that belong to one ordered pair, less half its Coulomb energy. -/
def excess (s t : ℕ) (r : ℝ) : ℝ :=
  two s t r - Numerics.sign s * Numerics.sign t / r / 2 + Numerics.sign s * Numerics.sign t * voidp r + diagp (s % nk) ((s + t) % 2) r

lemma two_eq (s t k : ℕ) {r : ℝ} (hr : 0 < r) (h0 : k ≤ 256 * r) (h1 : 256 * r ≤ k + 1) : r * two s t r =
    area s t k + phi s t k * (256 * r - k) + (phi s t (k + 1) - phi s t k) * (256 * r - k) ^ 2 / 2 := by
  let g (m : ℕ) (c : ℝ) := (steps2 nstep (step m s) (step m t) c + steps2 nstep (step m t) (step m s) c) / 2
  have e (m) : r * avg (steps2 nstep (step m s) (step m t)) 0 (256 * r) = ∫ c in 0..256 * r, g m c / 256 := by
    have := avg_fold (steps2_cont nstep (step m s) (step m t)) 0 (r := 256 * r) (by positivity)
    --> this : 256 * r * avg (steps2 nstep (step m s) (step m t)) 0 (256 * r) = ∫ (c : ℝ) in 0..256 * r, (steps2 nstep (step m s) (step m t) c + (-1) ^ 0 * steps2 nstep (step m s) (step m t) (-c)) / 2 * Leg 0 (c / (256 * r))
    simp only [pow_zero, one_mul, Leg, mul_one, steps2_neg] at this
    --> this : … = ∫ (c : ℝ) in 0..256 * r, (… + steps2 nstep (step m t) (step m s) c) / 2
    rw [intervalIntegral.integral_div, ← this]; /-> ⊢ … = 256 * r * avg (steps2 nstep (step m s) (step m t)) 0 (256 * r) / 256 -/ ring
  simp only [two, mul_sum, e]
  --> ⊢ ∑ x ∈ range 3, ∫ (c : ℝ) in 0..256 * r, g x c / 256 = …
  rw [← int_sum]
  --> ⊢ ∫ (t : ℝ) in 0..256 * r, ∑ i ∈ range 3, g i t / 256 = …
  refine int_lin (by fun_prop) (fun k c h0 h1 => ?_) k h0 h1
  --> h0✝ : ↑k✝ ≤ 256 * r;  h1✝ : 256 * r ≤ ↑k✝ + 1;  c : ℝ;  h0 : ↑k ≤ c;  h1 : c ≤ ↑k + 1
  --> ⊢ ∑ i ∈ range 3, g i c / 256 = phi s t k * (1 - (c - ↑k)) + phi s t (k + 1) * (c - ↑k)
  simp only [g, steps2_eq _ _ _ k h0 h1, phi, sum_range_succ, range_zero, sum_empty, Numerics.lag, lagged]; ring
lemma two_zero (s) : two s s 0 = 256 * phi s s 0 := by
  simp only [two, mul_zero, avg_zero _ (by norm_num : 0 < 16), if_true, steps2_eq _ _ _ 0 (t := 0) (by simp) (by simp), phi,
    sum_range_succ, range_zero, sum_empty, Numerics.lag, lagged]; push_cast; ring

lemma two_le {s t k0 : ℕ} (c : ℕ → ℝ) (h0 : k0 ≤ nfar)
    (H : ∀ k < nstep + nfar + 1, k < k0 ∨ 2 * area s t k ≤ c k ∧ 2 * area s t k + phi s t k ≤ c k)
    (hc : ∀ k, nfar ≤ k → c (k + 1) = c k) {r C : ℝ} (r0 : 0 < r) (h : k0 ≤ 256 * r)
    (c1 : c ⌊256 * r⌋₊ ≤ C) (c2 : c (⌊256 * r⌋₊ + 1) ≤ C) : two s t r ≤ C / r / 2 := by
  have succ (k) : area s t (k + 1) = area s t k + (phi s t k + phi s t (k + 1)) / 2 := sum_range_succ _ _
  have all (k) (hk : k0 ≤ k) : 2 * area s t k ≤ c k ∧ 2 * area s t k + phi s t k ≤ c k := by
    induction k, hk using Nat.le_induction with
    --> ⊢ 2 * area s t k0 ≤ c k0 ∧ 2 * area s t k0 + phi s t k0 ≤ c k0
    | base => exact (H _ (by omega)).resolve_left (by omega)
    | succ k hk ih =>
      --> ih : 2 * area s t k ≤ c k ∧ 2 * area s t k + phi s t k ≤ c k
      --> ⊢ 2 * area s t (k + 1) ≤ c (k + 1) ∧ 2 * area s t (k + 1) + phi s t (k + 1) ≤ c (k + 1)
      by_cases hl : k + 1 < nstep + nfar + 1
      --> hl : k + 1 < nstep + nfar + 1
      · exact (H _ hl).resolve_left (by omega)
      --> hl : ¬k + 1 < nstep + nfar + 1
      have : phi s t (k + 1) = 0 := by simp [phi, Numerics.lag, (by omega : nstep - (k + 1) = 0)]
      rw [succ, this, hc k (by omega)]; /-> ⊢ 2 * (area s t k + (phi s t k + 0) / 2) ≤ c k ∧ 2 * (area s t k + (phi s t k + 0) / 2) + 0 ≤ c k -/ constructor <;> linarith
  have k0 := Nat.floor_le (by positivity : 0 ≤ 256 * r)
  --> h0 : k0✝ ≤ nfar
  --> H : ∀ k < nstep + nfar + 1, k < k0✝ ∨ 2 * area s t k ≤ c k ∧ 2 * area s t k + phi s t k ≤ c k
  --> h : ↑k0✝ ≤ 256 * r
  --> all : ∀ (k : ℕ), k0✝ ≤ k → 2 * area s t k ≤ c k ∧ 2 * area s t k + phi s t k ≤ c k
  --> k0 : ↑⌊256 * r⌋₊ ≤ 256 * r
  have k1 := (Nat.lt_floor_add_one (256 * r)).le
  --> k1 : 256 * r ≤ ↑⌊256 * r⌋₊ + 1
  have k2 := Nat.le_floor h
  --> k2 : k0✝ ≤ ⌊256 * r⌋₊
  generalize ⌊256 * r⌋₊ = k at *
  --> k : ℕ;  c1 : c k ≤ C;  c2 : c (k + 1) ≤ C;  k0 : ↑k ≤ 256 * r;  k1 : 256 * r ≤ ↑k + 1;  k2 : k0✝ ≤ k
  obtain ⟨a1, a2⟩ := all k k2
  --> a1 : 2 * area s t k ≤ c k;  a2 : 2 * area s t k + phi s t k ≤ c k
  have a3 := (all (k + 1) (by omega)).1.trans c2
  --> a3 : 2 * area s t (k + 1) ≤ C
  rw [succ] at a3
  --> a3 : 2 * (area s t k + (phi s t k + phi s t (k + 1)) / 2) ≤ C
  rw [div_div, le_div_iff₀ (by positivity)]
  --> ⊢ two s t r * (r * 2) ≤ C
  linarith [two_eq s t k r0 k0 k1, mul_le_mul_of_nonneg_left (a1.trans c1) (sq_nonneg (k + 1 - 256 * r)),
    mul_le_mul_of_nonneg_left a3 (sq_nonneg (256 * r - k)), mul_le_mul_of_nonneg_left (a2.trans c1) (mul_nonneg (sub_nonneg.2 k0) (sub_nonneg.2 k1))]
lemma two_symm (s t) {r : ℝ} (r0 : 0 < r) : two s t r = two t s r := by
  have e (s t) := two_eq s t _ r0 (Nat.floor_le (by positivity)) (Nat.lt_floor_add_one (256 * r)).le
  --> e : ∀ (s t : ℕ), r * two s t r = area s t ⌊256 * r⌋₊ + phi s t ⌊256 * r⌋₊ * (256 * r - ↑⌊256 * r⌋₊) + (phi s t (⌊256 * r⌋₊ + 1) - phi s t ⌊256 * r⌋₊) * (256 * r - ↑⌊256 * r⌋₊) ^ 2 / 2
  have p : phi s t = phi t s := by ext; /-> ⊢ phi s t x✝ = phi t s x✝ -/ simp only [phi, add_comm]
  exact mul_left_cancel₀ r0.ne' (by simp only [e, area, p])

lemma triple_sum {N} (K : Fin N → Fin N → Fin N → ℝ) (sy : ∀ i j k, K i j k = K i k j)
    (h : ∀ i j k, i ≠ j → i ≠ k → j ≠ k → K i j k + K j i k + K k i j ≤ 0) :
    ∑ i, ∑ j, ∑ k, K i j k ≤ ∑ i, ∑ j, (K i j j + 2 * K i i j) - ∑ i, 2 * K i i i := by
  let D (i j k) := if i = j ∨ i = k ∨ j = k then 0 else K i j k
  have h1 : ∑ i, ∑ j, ∑ k, (D i j k + D j i k + D k i j) ≤ 0 :=
    sum_nonpos fun i _ => sum_nonpos fun j _ => sum_nonpos fun k _ => by have := h i j k; simp only [D]; clear sy h; /-> i : Fin N;  x✝² : i ∈ univ;  j : Fin N;  x✝¹ : j ∈ univ;  k : Fin N;  x✝ : k ∈ univ;  this : i ≠ j → i ≠ k → j ≠ k → K i j k + K j i k + K k i j ≤ 0  ⊢ (((if i = j ∨ i = k ∨ j = k then 0 else K i j k) + if j = i ∨ j = k ∨ i = k then 0 else K j i k) + if k = i ∨ k = j ∨ i = j then 0 else K k i j) ≤ 0 -/ grind
  have h2 : ∑ i, ∑ j, ∑ k, D j i k = ∑ i, ∑ j, ∑ k, D i j k := sum_comm
  have h3 : ∑ i, ∑ j, ∑ k, D k i j = ∑ i, ∑ j, ∑ k, D i j k := (sum_congr rfl fun _ _ => sum_comm).trans sum_comm
  have h4 : ∑ i, ∑ j, ∑ k, K i j k = ∑ i, ∑ j, ∑ k, (D i j k + (if j = k then K i j j else 0) + (if i = k then K i i j else 0) +
      (if i = j then K i i k else 0) - if i = j then (if i = k then 2 * K i i i else 0) else 0) :=
    sum_congr rfl fun i _ => sum_congr rfl fun j _ => sum_congr rfl fun k _ => by have := sy i j k; simp only [D]; clear * - this; /-> i j k : Fin N;  this : K i j k = K i k j  ⊢ K i j k = ((((if i = j ∨ i = k ∨ j = k then 0 else K i j k) + if j = k then K i j j else 0) + if i = k then K i i j else 0) + if i = j then K i i k else 0) - if i = j then if i = k then 2 * K i i i else 0 else 0 -/ grind
  simp only [sum_add_distrib, sum_sub_distrib, sum_ite_irrel, sum_const_zero, sum_ite_eq, mem_univ, if_true, ← mul_sum] at h1 h4 ⊢
  --> h1 : ∑ x, ∑ x_1, ∑ x_2, D x x_1 x_2 + ∑ x, ∑ x_1, ∑ x_2, D x_1 x x_2 + ∑ x, ∑ x_1, ∑ x_2, D x_2 x x_1 ≤ 0
  --> h4 : ∑ i, ∑ j, ∑ k, K i j k = ∑ x, ∑ x_1, ∑ x_2, D x x_1 x_2 + ∑ x, ∑ x_1, K x x_1 x_1 + ∑ x, ∑ x_1, K x x x_1 + ∑ x, ∑ x_1, K x x x_1 - 2 * ∑ i, K i i i
  --> ⊢ ∑ i, ∑ j, ∑ k, K i j k ≤ ∑ x, ∑ x_1, K x x_1 x_1 + 2 * ∑ i, ∑ i_1, K i i i_1 - 2 * ∑ i, K i i i
  linarith

section
variable (F : Facts)
include F
lemma nk_cases : nk = 1 ∨ nk = 2 := by obtain ⟨_, _, _⟩ := F.1; /-> left✝¹ : 0 < nk;  left✝ : nk ≤ 2;  right✝ : ∀ s < nk, 0 < rad s -/ omega
lemma cls_lt (s) : s % nk < nk := Nat.mod_lt _ F.1.1
lemma rad_pos (s) : 0 < rad (s % nk) := F.1.2.2 _ (cls_lt F s)
lemma edge_mono {i j} (h : i ≤ j) (hj : j ≤ nc) : edge i ≤ edge j := F.2.2.2.2.1 j (by omega) i (by omega)
lemma le_cell {r c} (hr : 0 ≤ r) (hc : c ≤ nc) : c ≤ cell r ↔ edge c ≤ r := by
  classical
  exact ⟨fun h => (edge_mono F h (Nat.findGreatest_le _)).trans
    (Nat.findGreatest_spec (P := (edge · ≤ r)) (Nat.zero_le _) (F.2.2.2.1.2.2.1.trans_le hr)), Nat.le_findGreatest (P := (edge · ≤ r)) hc⟩
lemma cell_lt {r c} (hr : 0 ≤ r) (hc : c ≤ nc) : cell r < c ↔ r < edge c := by simpa using (le_cell F hr hc).not
lemma in_cell {r} (hr : 0 ≤ r) (h : cell r < nc) : edge (cell r) ≤ r ∧ r < edge (cell r + 1) :=
  ⟨(le_cell F hr h.le).1 le_rfl, (cell_lt F hr h).1 (lt_add_one _)⟩
lemma cell_zero : cell 0 = 0 := Nat.lt_one_iff.1 ((cell_lt F le_rfl (F.2.2.2.1.1.trans_le F.2.2.2.1.2.1)).2 F.2.2.2.1.2.2.2.1)
lemma radial_zero (C) : radial C 0 = C 0 0 := by rw [radial, cell_zero F, if_pos F.2.2.2.1.1, pv_zero]
lemma near_pos (s) : 0 < near (s % nk) := by linarith [rad_pos F s, F.2.2.1.1 _ (cls_lt F s)]
lemma dmin_pos (s t) : 0 < dmin (s % nk) t := by have := near_pos F s; unfold dmin; /-> this : 0 < near (s % nk)  ⊢ 0 < if t = 0 then near (s % nk) else 1 -/ positivity
lemma void_facts {v} (hv : v < nv) : 0 < rho ∧ 512 * rho ≤ nfar ∧ ∀ s < nk, rad s ≤ rho ∧ rad s + rho ≤ edge nr :=
  have h := F.2.1.resolve_left (by omega)
  ⟨(rad_pos F 0).trans_le (h.2 _ (cls_lt F 0)).1, h⟩

lemma Sq_centre (s t r z) : Sqr s 0 t 0 r z = radial (fun c => square s 0 t 0 c 0 0) r := by
  simp only [Sqr, kval, cell_zero F, F.2.2.2.1.1, true_and, radial]; congr 1
  --> ⊢ ∑ x ∈ range 16, pv2 (square s 0 t 0 (cell r) x) 0 r * Leg x z = pv 7 (square s 0 t 0 (cell r) 0 0) r
  rw [sum_eq_single_of_mem 0 (by simp)]
  --> ⊢ pv2 (square s 0 t 0 (cell r) 0) 0 r * Leg 0 z = pv 7 (square s 0 t 0 (cell r) 0 0) r
  · rw [pv2, sum_range_succ']; /-> ⊢ (∑ k ∈ range 6, ∑ j ∈ range 7, square s 0 t 0 (cell r) 0 (k + 1) j * (0 ^ (k + 1) * r ^ j) + ∑ j ∈ range 7, square s 0 t 0 (cell r) 0 0 j * (0 ^ 0 * r ^ j)) * Leg 0 z = … -/ simp [Leg, pv]
  --> ⊢ ∀ b ∈ range 16, b ≠ 0 → pv2 (square s 0 t 0 (cell r) b) 0 r * Leg b z = 0
  · intro l _ hl
    --> l : ℕ;  a✝ : l ∈ range 16;  hl : l ≠ 0  ⊢ pv2 (square s 0 t 0 (cell r) l) 0 r * Leg l z = 0
    have (i j : ℕ) : square s 0 t 0 (cell r) l i j = 0 := by
      have e (v m) (h : m % 8 = l) : gc v s 0 m i = 0 := if_pos ⟨rfl, by omega⟩
      have e2 (r) : vc s 0 0 l r i = 0 := if_pos ⟨rfl, hl⟩
      simp +contextual [square, e, e2, hl]
    simp [pv2, this]

lemma mode_err {v s m r} (hv : v < nv) (hm : m < 24) (hr : r = 0 ∨ min (near (s % nk)) 1 ≤ r) :
    |scale (s % nk) m * avg ((Prof.leg _ (rad_pos F s) (vn m)).corr (prof v (void_facts F hv).1)) (m % 8) r -
      radial (gc v (s % nk) · m) r| ≤ eps * inr r := by
  obtain ⟨pos, -, h⟩ := void_facts F hv
  --> pos : 0 < rho;  left✝ : 512 * rho ≤ ↑nfar;  h : ∀ s < nk, rad s ≤ rho ∧ rad s + rho ≤ edge nr
  obtain ⟨h1, h2⟩ := h _ (cls_lt F s)
  --> h1 : rad (s % nk) ≤ rho;  h2 : rad (s % nk) + rho ≤ edge nr
  have M := mode_leg v pos hm (rad_pos F s) h1
  --> M : Mode v (s % nk) m (Prof.leg (rad (s % nk)) ⋯ (vn m)) (prof v pos)
  rcases hr with rfl | hr
  --> ⊢ |scale (s % nk) m * avg … (m % 8) 0 - radial (fun x => gc v (s % nk) x m) 0| ≤ eps * inr 0
  · rw [M.avg0, radial_zero F, inr, cell_zero F, if_pos F.2.2.2.1.1, mul_one]
    --> ⊢ |(scale (s % nk) m * if m % 8 = 0 then overlap v (s % nk) m 1 0 - overlap v (s % nk) m 0 0 else 0) - gc v (s % nk) 0 m 0| ≤ eps
    exact F.2.2.2.2.2.2.1 v hv _ (cls_lt F s) m hm
  --> hr : min (near (s % nk)) 1 ≤ r
  have r0 : 0 < r := lt_of_lt_of_le (by have := near_pos F s; positivity) hr
  unfold radial inr; split_ifs with hc
  --> hc : cell r < nr  ⊢ |… - pv 7 ((fun x => gc v (s % nk) x m) (cell r)) r| ≤ eps * 1
  · obtain ⟨c1, c2⟩ := in_cell F r0.le (hc.trans_le F.2.2.2.1.2.1)
    --> c1 : edge (cell r) ≤ r;  c2 : r < edge (cell r + 1)
    obtain ⟨k1, k2⟩ := (F.2.2.2.2.2.2.2.2.2.2.2.2.1 _ hc v hv _ (cls_lt F s) m hm).resolve_left (by linarith)
    --> k1 : sided (s % nk) m (edge (cell r)) (edge (cell r + 1)) < 2
    --> k2 : ∀ h < 2, below (2 * (v + 1) + h) (s % nk) m (cell r) (edge (cell r)) (edge (cell r + 1)) = 0
    have k (h) (hh : h < 2) := below_ok (k2 h hh) ((((((beta_has v (s % nk) m (edge (cell r)) (edge (cell r + 1))).mul (scale (s % nk) m)).sub
      (Has.sum (n := 7) fun j hj => Has.mono (gc v (s % nk) (cell r) m j) (k := j + 8) (by omega))).mul (Numerics.sign h)).sub
      (Has.mono eps (k := 8) (by omega))).congr (fun _ => rfl) fun d => by
        --> h : ℕ;  hh : h < 2;  d : ℕ
        --> ⊢ (sign h * (scale (s % nk) m * beta v (s % nk) m (edge (cell r)) (edge (cell r + 1)) d - ∑ i ∈ range 7, if d = i + 8 then gc v (s % nk) (cell r) m i else 0) - if d = 8 then eps else 0) = line (2 * (v + 1) + h) (s % nk) m (cell r) d
        rw [line, if_neg (by omega : ¬2 * (v + 1) + h = 0), if_neg (by omega : ¬2 * (v + 1) + h = 1), show (2 * (v + 1) + h) % 2 = h by omega,
          show (2 * (v + 1) + h) / 2 - 1 = v by omega, miss]) c1 c2.le
    --> k : ∀ h < 2, sign h * (scale (s % nk) m * pv 56 (beta v (s % nk) m (edge (cell r)) (edge (cell r + 1))) r - ∑ i ∈ range 7, gc v (s % nk) (cell r) m i * r ^ (i + 8)) - eps * r ^ 8 ≤ 0
    have e (c : ℕ → ℝ) : ∑ j ∈ range 7, c j * r ^ (j + 8) = pv 7 c r * r ^ 8 := by
      rw [pv, sum_mul]; /-> ⊢ ∑ j ∈ range 7, c j * r ^ (j + 8) = ∑ i ∈ range 7, c i * r ^ i * r ^ 8 -/ exact sum_congr rfl fun _ _ => by ring
    simp only [M.avg_eq k1 c1 c2.le r0, e, Numerics.sign] at k
    --> k : ∀ h < 2, (1 - 2 * ↑h) * (scale (s % nk) m * (r ^ 8 * avg ((Prof.leg (rad (s % nk)) ⋯ (vn m)).corr (prof v pos)) (m % 8) r) - pv 7 (gc v (s % nk) (cell r) m) r * r ^ 8) - eps * r ^ 8 ≤ 0
    have k0 := k 0 two_pos; have k1 := k 1 one_lt_two
    --> k0 : (1 - 2 * ↑0) * (scale (s % nk) m * (r ^ 8 * avg ((Prof.leg (rad (s % nk)) ⋯ (vn m)).corr (prof v pos)) (m % 8) r) - pv 7 (gc v (s % nk) (cell r) m) r * r ^ 8) - eps * r ^ 8 ≤ 0
    --> k1 : (1 - 2 * ↑1) * (scale (s % nk) m * (r ^ 8 * avg ((Prof.leg (rad (s % nk)) ⋯ (vn m)).corr (prof v pos)) (m % 8) r) - pv 7 (gc v (s % nk) (cell r) m) r * r ^ 8) - eps * r ^ 8 ≤ 0
    push_cast at k0 k1
    --> k0 : (1 - 2 * 0) * … - eps * r ^ 8 ≤ 0;  k1 : (1 - 2 * 1) * … - eps * r ^ 8 ≤ 0
    rw [abs_le]; /-> ⊢ -(eps * 1) ≤ … ∧ scale (s % nk) m * avg ((Prof.leg (rad (s % nk)) ⋯ (vn m)).corr (prof v ⋯)) (m % 8) r - pv 7 ((fun x => gc v (s % nk) x m) (cell r)) r ≤ eps * 1 -/ constructor <;> exact le_of_mul_le_mul_left (by linarith only [k0, k1]) (pow_pos r0 8)
  --> hc : ¬cell r < nr
  --> ⊢ |scale (s % nk) m * avg ((Prof.leg (rad (s % nk)) ⋯ (vn m)).corr (prof v ⋯)) (m % 8) r - 0| ≤ eps * 0
  · rw [Prof.avg_far (Prof.leg_van _ (by unfold vn; omega)) (prof_van v pos) (by unfold vn; omega) (by omega)
      (h2.trans ((le_cell F r0.le F.2.2.2.1.2.1).1 (not_lt.1 hc)))]; /-> ⊢ |scale (s % nk) m * 0 - 0| ≤ eps * 0 -/ simp

lemma diag_has (s t c) : ∃ f, Has 56 f (diagonal s t c) ∧ ∀ r, cell r = c → c < nr → f r = r ^ 8 * diagp s t r := by
  refine ⟨_, (Has.sum fun i hi => Has.sum fun j hj => Has.mono _ (by omega)).add (Has.sum fun j hj => Has.mono _ (by omega)), ?_⟩
  --> ⊢ ∀ (r : ℝ), cell r = c → c < nr → ∑ i ∈ range 7, ∑ i_1 ∈ range 7, (∑ l ∈ range 16, square s t t c c l i i_1) * r ^ (i + i_1 + 8) + ∑ i ∈ range 7, (2 * square s 0 t 0 c 0 0 i + ∑ w ∈ range nw, Numerics.star s w 16 * wc w t c i) * r ^ (i + 8) = r ^ 8 * diagp s t r
  rintro r rfl h
  --> r : ℝ;  h : cell r < nr
  --> ⊢ ∑ i ∈ range 7, ∑ i_1 ∈ range 7, (∑ l ∈ range 16, square s t t (cell r) (cell r) l i i_1) * r ^ (i + i_1 + 8) + ∑ i ∈ range 7, (2 * square s 0 t 0 (cell r) 0 0 i + ∑ w ∈ range nw, Numerics.star s w 16 * wc w t (cell r) i) * r ^ (i + 8) = r ^ 8 * diagp s t r
  rw [diagp, Sq_centre F, add_assoc, mul_add]; congr 1
  --> ⊢ … = r ^ 8 * Sqr s t t r r 1
  · simp only [Sqr, kval, h, and_self, if_true, Leg_one, mul_one, ← pv2_sum]
    --> ⊢ … = r ^ 8 * pv2 (fun i j => ∑ r_1 ∈ range 16, square s t t (cell r) (cell r) r_1 i j) r r
    simp only [pv2, mul_sum _ _ (r ^ 8)]
    --> ⊢ … = ∑ x ∈ range 7, ∑ i ∈ range 7, r ^ 8 * ((∑ r_1 ∈ range 16, square s t t (cell r) (cell r) r_1 x i) * (r ^ x * r ^ i))
    exact sum_congr rfl fun _ _ => sum_congr rfl fun _ _ => by ring
  --> ⊢ … = r ^ 8 * (2 * radial (fun c => square s 0 t 0 c 0 0) r + ∑ w ∈ range nw, radial (wc w t) r * Numerics.star s w 16)
  · simp only [radial, h, if_true, pv, add_mul, mul_add, sum_add_distrib, sum_mul, mul_sum]; congr 1
    --> ⊢ ∑ x ∈ range 7, 2 * square s 0 t 0 (cell r) 0 0 x * r ^ (x + 8) = ∑ i ∈ range 7, r ^ 8 * (2 * (square s 0 t 0 (cell r) 0 0 i * r ^ i))
    · exact sum_congr rfl fun _ _ => by ring
    --> ⊢ ∑ x ∈ range 7, ∑ i ∈ range nw, Numerics.star s i 16 * wc i t (cell r) x * r ^ (x + 8) = ∑ x ∈ range nw, ∑ i ∈ range 7, r ^ 8 * (wc x t (cell r) i * r ^ i * Numerics.star s x 16)
    · exact sum_comm.trans (sum_congr rfl fun _ _ => sum_congr rfl fun _ _ => by ring)

lemma ordered_has (s t) {n r} (hn : n < npe) (r0 : 0 < r) (h1 : pedge n ≤ r) (h2 : r < pedge (n + 1)) :
    ∃ f, Has 56 f (ordered s t n) ∧ f r = r ^ 8 * excess s t r := by
  obtain ⟨k1, k2, k3, k4, k5, k6, -⟩ := F.2.2.2.2.2.2.2.2.2.2.2.2.2.2.1 n hn
  --> k1 : ↑(pcell n 1) ≤ 256 * pedge n;  k2 : 256 * pedge (n + 1) ≤ ↑(pcell n 1) + 1;  k3 : pcell n 0 ≤ nr
  --> k4 : edge (pcell n 0) ≤ pedge n;  k5 : pcell n 0 = nr ∨ pedge (n + 1) ≤ edge (pcell n 0 + 1)
  --> k6 : sided 0 24 (pedge n) (pedge (n + 1)) < 2
  obtain ⟨d, hd, ed⟩ := diag_has F (s % nk) ((s + t) % 2) (pcell n 0)
  --> d : ℝ → ℝ;  hd : Has 56 d (diagonal (s % nk) ((s + t) % 2) (pcell n 0))
  --> ed : ∀ (r : ℝ), cell r = pcell n 0 → pcell n 0 < nr → d r = r ^ 8 * diagp (s % nk) ((s + t) % 2) r
  refine ⟨_, ((((((Has.pow (D := 3) _ _ (by omega)).mul _).add ((Has.pow _ _ (by omega)).mul _)).add ((Has.pow _ _ (by omega)).mul _)).up
    (by omega)).add ((Has.sum fun v _ => beta_has ..).mul _)).add (hd.ite _), ?_⟩
  --> ⊢ (((area s t (pcell n 1) - sign s * sign t / 2) * (-↑(pcell n 1) + 256 * r) ^ 0 + phi s t (pcell n 1) * (-↑(pcell n 1) + 256 * r) ^ 1 + (phi s t (pcell n 1 + 1) - phi s t (pcell n 1)) / 2 * (-↑(pcell n 1) + 256 * r) ^ 2) * r ^ 7 + sign s * sign t * ∑ i ∈ range nv, pv 56 (beta i 0 24 (pedge n) (pedge (n + 1))) r + if pcell n 0 < nr then d r else 0) = r ^ 8 * excess s t r
  have e1 : ∑ v ∈ range nv, pv 56 (beta v 0 24 (pedge n) (pedge (n + 1))) r = r ^ 8 * voidp r := by
    rw [voidp, mul_sum]; refine sum_congr rfl fun v hv => ?_
    --> v : ℕ;  hv : v ∈ range nv
    --> ⊢ … = r ^ 8 * if h : 0 < rho then avg ((prof v h).corr (prof v h)) 0 r else 0
    have pos := (void_facts F (mem_range.1 hv)).1
    --> pos : 0 < rho
    rw [dif_pos pos, (mode_self v pos).avg_eq k6 h1 h2.le r0]
  have e2 : (if pcell n 0 < nr then d r else 0) = r ^ 8 * diagp (s % nk) ((s + t) % 2) r := by
    have c1 := (le_cell F r0.le (k3.trans F.2.2.2.1.2.1)).2 (k4.trans h1)
    --> c1 : pcell n 0 ≤ cell r
    split_ifs with h
    --> h : pcell n 0 < nr  ⊢ d r = r ^ 8 * diagp (s % nk) ((s + t) % 2) r
    · have c2 := (cell_lt F (c := pcell n 0 + 1) r0.le (h.trans_le F.2.2.2.1.2.1)).2 (h2.trans_le (k5.resolve_left h.ne))
      --> c2 : cell r < pcell n 0 + 1
      exact ed r (by omega) h
    --> h : ¬pcell n 0 < nr  ⊢ 0 = r ^ 8 * diagp (s % nk) ((s + t) % 2) r
    · have : ¬cell r < nr := by omega
      simp [diagp, Sqr, kval, radial, this]
  rw [e1, e2, excess]
  --> ⊢ … + sign s * sign t * (r ^ 8 * voidp r) + r ^ 8 * diagp (s % nk) ((s + t) % 2) r = r ^ 8 * (two s t r - sign s * sign t / r / 2 + sign s * sign t * voidp r + diagp (s % nk) ((s + t) % 2) r)
  linear_combination -r ^ 7 * two_eq s t (pcell n 1) r0 (by linarith) (by linarith) +
    Numerics.sign s * Numerics.sign t * r ^ 7 / 2 * mul_inv_cancel₀ r0.ne'

lemma excess_far {s t} (hs : s < 2) (ht : t < 2) {r : ℝ} (r0 : 0 < r) (h : nfar ≤ 256 * r) : excess s t r ≤ 0 := by
  have e1 : voidp r = 0 := sum_eq_zero fun v hv => by
    --> v : ℕ;  hv : v ∈ range nv  ⊢ (if h : 0 < rho then avg ((prof v h).corr (prof v h)) 0 r else 0) = 0
    obtain ⟨pos, k, -⟩ := void_facts F (mem_range.1 hv)
    --> pos : 0 < rho;  k : 512 * rho ≤ ↑nfar
    rw [dif_pos pos]; /-> ⊢ avg ((prof v pos).corr (prof v pos)) 0 r = 0 -/ exact Prof.avg_far (prof_van v pos) (prof_van v pos) (by omega) (by omega) (by simp only [prof]; /-> ⊢ rho + rho ≤ r -/ linarith)
  have e2 : diagp (s % nk) ((s + t) % 2) r = 0 := by
    simp [diagp, Sqr, kval, radial, ((le_cell F r0.le F.2.2.2.1.2.1).2 (by linarith [F.2.2.2.2.2.1.2.2])).not_gt]
  rw [excess, e1, e2, mul_zero, add_zero, add_zero, sub_nonpos]
  --> ⊢ two s t r ≤ sign s * sign t / r / 2
  exact two_le (fun _ => Numerics.sign s * Numerics.sign t) le_rfl (fun k hk => F.2.2.2.2.2.2.2.1 k hk s hs t ht) (fun _ _ => rfl) r0 h le_rfl le_rfl

lemma pair_ok {s t} (hs : s < 2) (ht : t ≤ s) {r} (hr : dmin (s % nk) ((s + t) % 2) ≤ r) : excess s t r + excess t s r ≤ 0 := by
  have r0 := (dmin_pos F _ _).trans_le hr
  --> r0 : 0 < r
  rcases le_or_gt (nfar : ℝ) (256 * r) with h | h
  --> h : ↑nfar ≤ 256 * r
  · exact add_nonpos (excess_far F hs (by omega) r0 h) (excess_far F (by omega) hs r0 h)
  --> h : 256 * r < ↑nfar
  have ex (m) : r < pedge m → ∃ n < m, pedge n ≤ r ∧ r < pedge (n + 1) := by
    induction m with
    --> ⊢ r < pedge 0 → ∃ n < 0, pedge n ≤ r ∧ r < pedge (n + 1)
    | zero => have := F.2.2.2.2.2.2.2.2.2.2.2.2.2.1.1 _ (cls_lt F s); unfold dmin at hr; clear F; /-> hr : (if (s + t) % 2 = 0 then near (s % nk) else 1) ≤ r;  this : pedge 0 ≤ min (near (s % nk)) 1 -/ grind
    | succ m ih =>
      --> ih : r < pedge m → ∃ n < m, pedge n ≤ r ∧ r < pedge (n + 1)
      --> ⊢ r < pedge (m + 1) → ∃ n < m + 1, pedge n ≤ r ∧ r < pedge (n + 1)
      rcases le_or_gt (pedge m) r with k | k
      --> k : pedge m ≤ r
      · exact fun h => ⟨m, by omega, k, h⟩
      --> k : r < pedge m
      · exact fun _ => (ih k).imp fun n h => ⟨by omega, h.2⟩
  obtain ⟨n, hn, h1, h2⟩ := ex npe (by linarith [F.2.2.2.2.2.2.2.2.2.2.2.2.2.1.2])
  --> n : ℕ;  hn : n < npe;  h1 : pedge n ≤ r;  h2 : r < pedge (n + 1)
  obtain ⟨f, hf, ef⟩ := ordered_has F s t hn r0 h1 h2
  --> f : ℝ → ℝ;  hf : Has 56 f (ordered s t n);  ef : f r = r ^ 8 * excess s t r
  obtain ⟨g, hg, eg⟩ := ordered_has F t s hn r0 h1 h2
  --> g : ℝ → ℝ;  hg : Has 56 g (ordered t s n);  eg : g r = r ^ 8 * excess t s r
  have := below_ok (((F.2.2.2.2.2.2.2.2.2.2.2.2.2.2.1 n hn).2.2.2.2.2.2 s hs t (by omega)).resolve_left (by linarith)) (hf.add hg) h1 h2.le
  --> this : f r + g r ≤ 0
  exact le_of_mul_le_mul_left (by linarith) (pow_pos r0 8)

lemma star_ok (T : Dirs) {s w} (hs : s < nk) (hw : w < nw) (h : T.Sep (zmax s)) :
    0 ≤ ∑ i ∈ T.S, ∑ j ∈ T.S.erase i, gfun s w (T.z i j) + Numerics.star s w 16 * T.S.card + Numerics.star s w 17 := by
  rcases lt_or_ge T.S.card 13 with hn | hn
  --> hn : #T.S < 13
  · have H := F.2.2.2.2.2.2.2.2.2.2.1 s hs w hw _ hn
    --> H : if starsos s w #T.S < nsos then 4 ≤ #T.S ∧ ↑(#T.S) * (↑(#T.S) - 1) * (∑ k ∈ range (norb + 1), misfit s w (#T.S) k + ideal (starsos s w #T.S) nideal) ≤ Numerics.star s w 16 * ↑(#T.S) + Numerics.star s w 17 else (#T.S < 2 ∨ below 0 s w (#T.S) (-1) (zmax s) = 0) ∧ 0 ≤ ↑(#T.S) * (↑(#T.S) - 1) * starlp s w (#T.S) 16 + ↑(#T.S) * lpslope s w #T.S + Numerics.star s w 17
    split_ifs at H with c
    --> c : starsos s w #T.S < nsos
    --> H : 4 ≤ #T.S ∧ ↑(#T.S) * (↑(#T.S) - 1) * (∑ k ∈ range (norb + 1), misfit s w (#T.S) k + ideal (starsos s w #T.S) nideal) ≤ Numerics.star s w 16 * ↑(#T.S) + Numerics.star s w 17
    · simp only [misfit, c, if_true] at H
      --> H : 4 ≤ #T.S ∧ ↑(#T.S) * (↑(#T.S) - 1) * (∑ k ∈ range (norb + 1), |residue s w (starsos s w #T.S) (↑(#T.S)) k| + ideal (starsos s w #T.S) nideal) ≤ …
      linarith [sos_ok T w (starsos s w T.S.card) h (by exact_mod_cast H.1), H.2]
    --> c : ¬starsos s w #T.S < nsos
    --> H : (#T.S < 2 ∨ below 0 s w (#T.S) (-1) (zmax s) = 0) ∧ 0 ≤ ↑(#T.S) * (↑(#T.S) - 1) * starlp s w (#T.S) 16 + ↑(#T.S) * lpslope s w #T.S + Numerics.star s w 17
    · linarith [delsarte T h H.1, H.2]
  --> hn : 13 ≤ #T.S
  · obtain ⟨c, k1, k2⟩ := F.2.2.2.2.2.2.2.2.2.2.2.1 s hs w hw
    --> c : nsos ≤ starsos s w 12;  k1 : 0 ≤ starlp s w 12 16
    --> k2 : 0 ≤ 24 * starlp s w 12 16 + lpslope s w 12
    have H := F.2.2.2.2.2.2.2.2.2.2.1 s hs w hw 12 (by omega)
    --> H : if starsos s w 12 < nsos then 4 ≤ 12 ∧ ↑12 * (↑12 - 1) * (∑ k ∈ range (norb + 1), misfit s w 12 k + ideal (starsos s w 12) nideal) ≤ Numerics.star s w 16 * ↑12 + Numerics.star s w 17 else (12 < 2 ∨ below 0 s w 12 (-1) (zmax s) = 0) ∧ 0 ≤ ↑12 * (↑12 - 1) * starlp s w 12 16 + ↑12 * lpslope s w 12 + Numerics.star s w 17
    rw [if_neg c.not_gt] at H
    --> H : (12 < 2 ∨ below 0 s w 12 (-1) (zmax s) = 0) ∧ 0 ≤ ↑12 * (↑12 - 1) * starlp s w 12 16 + ↑12 * lpslope s w 12 + Numerics.star s w 17
    have n : (0 : ℝ) ≤ T.S.card - 13 := sub_nonneg.2 (by exact_mod_cast hn)
    have H2 := H.2; push_cast at H2
    --> H2 : 0 ≤ 12 * (12 - 1) * starlp s w 12 16 + 12 * lpslope s w 12 + Numerics.star s w 17
    linarith [delsarte T h (.inr (H.1.resolve_left (by omega))), mul_nonneg n k2, mul_nonneg n k1, mul_nonneg n (mul_nonneg n k1)]

lemma weight_ok {w} (hw : w < nw) (t) {r} (hr : 0 ≤ r) :
    (0 ≤ radial (wc w t) r ∧ radial (wc w t) r ≤ 1) ∧ (radial (wc w t) r ≠ 0 → t = 1 ∧ 1 ≤ r ∧ r ≤ rstar) := by
  unfold radial; split_ifs with hc; swap; /-> hc : ¬cell r < nr  ⊢ (0 ≤ 0 ∧ 0 ≤ 1) ∧ (0 ≠ 0 → t = 1 ∧ 1 ≤ r ∧ r ≤ rstar) -/ · simp
  --> hc : cell r < nr
  --> ⊢ (0 ≤ pv 7 (wc w t (cell r)) r ∧ pv 7 (wc w t (cell r)) r ≤ 1) ∧ (pv 7 (wc w t (cell r)) r ≠ 0 → t = 1 ∧ 1 ≤ r ∧ r ≤ rstar)
  by_cases h : t = 1 ∧ 1 ≤ edge (cell r) ∧ edge (cell r + 1) ≤ rstar; swap; /-> h : ¬(t = 1 ∧ 1 ≤ edge (cell r) ∧ edge (cell r + 1) ≤ rstar) -/ · simp [pv, wc, h]
  --> h : t = 1 ∧ 1 ≤ edge (cell r) ∧ edge (cell r + 1) ≤ rstar
  obtain ⟨c1, c2⟩ := in_cell F hr (hc.trans_le F.2.2.2.1.2.1)
  --> c1 : edge (cell r) ≤ r;  c2 : r < edge (cell r + 1)
  refine ⟨?_, fun _ => ⟨h.1, by linarith, by linarith⟩⟩
  --> ⊢ 0 ≤ pv 7 (wc w t (cell r)) r ∧ pv 7 (wc w t (cell r)) r ≤ 1
  have e : Has 7 _ (wc w t (cell r)) := (((((Has.pow _ _ (by omega)).mul _).add ((Has.pow _ _ (by omega)).mul _)).add
    ((Has.pow _ _ (by omega)).mul _)).add ((Has.pow _ _ (by omega)).mul _)).ite _
  rw [e.eq, if_pos h, show -1 / (rstar - 1) + 1 / (rstar - 1) * r = (r - 1) / (rstar - 1) by ring]
  have x0 : 0 ≤ (r - 1) / (rstar - 1) := div_nonneg (by linarith) (by linarith)
  have x1 : 0 ≤ 1 - (r - 1) / (rstar - 1) := sub_nonneg.2 (div_le_one_of_le₀ (by linarith) (by linarith))
  generalize (r - 1) / (rstar - 1) = x at *
  --> x : ℝ;  x0 : 0 ≤ x;  x1 : 0 ≤ 1 - x
  --> ⊢ 0 ≤ weight w 0 * x ^ 0 + 3 * (weight w 1 - weight w 0) * x ^ 1 + 3 * (weight w 2 - 2 * weight w 1 + weight w 0) * x ^ 2 + (weight w 3 - 3 * weight w 2 + 3 * weight w 1 - weight w 0) * x ^ 3 ∧ weight w 0 * x ^ 0 + 3 * (weight w 1 - weight w 0) * x ^ 1 + 3 * (weight w 2 - 2 * weight w 1 + weight w 0) * x ^ 2 + (weight w 3 - 3 * weight w 2 + 3 * weight w 1 - weight w 0) * x ^ 3 ≤ 1
  have a (i j) (hi : i < 4) := mul_nonneg (F.2.2.2.2.2.2.2.2.1 w hw i hi).1 (mul_nonneg (pow_nonneg x0 i) (pow_nonneg x1 j))
  --> a : ∀ (i j : ℕ), i < 4 → 0 ≤ weight w i * (x ^ i * (1 - x) ^ j)
  have b (i j) (hi : i < 4) := mul_nonneg (sub_nonneg.2 (F.2.2.2.2.2.2.2.2.1 w hw i hi).2) (mul_nonneg (pow_nonneg x0 i) (pow_nonneg x1 j))
  --> b : ∀ (i j : ℕ), i < 4 → 0 ≤ (1 - weight w i) * (x ^ i * (1 - x) ^ j)
  constructor
  --> ⊢ 0 ≤ weight w 0 * x ^ 0 + 3 * (weight w 1 - weight w 0) * x ^ 1 + 3 * (weight w 2 - 2 * weight w 1 + weight w 0) * x ^ 2 + (weight w 3 - 3 * weight w 2 + 3 * weight w 1 - weight w 0) * x ^ 3
  · linarith only [a 0 3 (by omega), a 1 2 (by omega), a 2 1 (by omega), a 3 0 (by omega)]
  --> ⊢ weight w 0 * x ^ 0 + 3 * (weight w 1 - weight w 0) * x ^ 1 + 3 * (weight w 2 - 2 * weight w 1 + weight w 0) * x ^ 2 + (weight w 3 - 3 * weight w 2 + 3 * weight w 1 - weight w 0) * x ^ 3 ≤ 1
  · linarith only [b 0 3 (by omega), b 1 2 (by omega), b 2 1 (by omega), b 3 0 (by omega)]
end

/-- Ions of the species `s` at `x`. -/
structure Salt where
  N : ℕ
  s : Fin N → ℕ
  x : Fin N → Space
  lt : ∀ i, s i < 2
  apart : ∀ i j, i ≠ j → rad (s i % nk) + rad (s j % nk) ≤ ‖x j - x i‖ ∧ dmin (s i % nk) ((s i + s j) % 2) ≤ ‖x j - x i‖

namespace Salt
variable (S : Salt)
def r (i j : Fin S.N) : ℝ := ‖S.x j - S.x i‖
def t (i j : Fin S.N) : ℕ := (S.s i + S.s j) % 2
def q (i : Fin S.N) : ℝ := Numerics.sign (S.s i)
def z (i j k : Fin S.N) : ℝ := ⟪dir (S.x j - S.x i), dir (S.x k - S.x i)⟫
def K (i j k : Fin S.N) : ℝ := Ker (S.s i % nk) (S.t i j) (S.t i k) (S.r i j) (S.r i k) (S.z i j k)
def Q (i j k : Fin S.N) : ℝ := Sqr (S.s i % nk) (S.t i j) (S.t i k) (S.r i j) (S.r i k) (S.z i j k)
lemma r_comm (i j) : S.r i j = S.r j i := norm_sub_rev _ _
lemma r_self (i) : S.r i i = 0 := by simp [r]
lemma t_self (i) : S.t i i = 0 := by unfold t; /-> ⊢ (S.s i + S.s i) % 2 = 0 -/ omega
lemma z_self (i j) : S.z i j j = 1 := by simp [z, norm_dir]
lemma K_symm (i j k) : S.K i j k = S.K i k j := by rw [K, Ker_symm, z, real_inner_comm]; /-> ⊢ Ker (S.s i % nk) (S.t i k) (S.t i j) (S.r i k) (S.r i j) ⟪dir (S.x k - S.x i), dir (S.x j - S.x i)⟫ = S.K i k j -/ rfl
lemma q_mul (i j) : S.q i * S.q j = Numerics.sign (S.t i j) := by
  have := S.lt i; have := S.lt j
  --> this✝ : S.s i < 2;  this : S.s j < 2
  unfold q t; /-> ⊢ sign (S.s i) * sign (S.s j) = sign ((S.s i + S.s j) % 2) -/ interval_cases S.s i <;> interval_cases S.s j <;> norm_num [Numerics.sign]
lemma q_self (i) : S.q i * S.q i = 1 := by simp [q_mul, t_self, Numerics.sign]
lemma cosine (i j k) : S.r j k ^ 2 = S.r i j ^ 2 + S.r i k ^ 2 - 2 * S.r i j * S.r i k * S.z i j k := by
  rw [r, ← sub_sub_sub_cancel_right _ _ (S.x i), norm_sub_sq_real, inner_dir, real_inner_comm, inner_dir _ (S.x k - _)]
  --> ⊢ ‖S.x k - S.x i‖ ^ 2 - 2 * (‖S.x j - S.x i‖ * (‖S.x k - S.x i‖ * ⟪dir (S.x j - S.x i), dir (S.x k - S.x i)⟫)) + ‖S.x j - S.x i‖ ^ 2 = …
  unfold r z; /-> ⊢ … = ‖S.x j - S.x i‖ ^ 2 + ‖S.x k - S.x i‖ ^ 2 - 2 * ‖S.x j - S.x i‖ * ‖S.x k - S.x i‖ * ⟪dir (S.x j - S.x i), dir (S.x k - S.x i)⟫ -/ ring

variable (F : Facts)
include F
lemma r_pos {i j} (h : i ≠ j) : 0 < S.r i j := (dmin_pos F _ _).trans_le (S.apart i j h).2
lemma class_eq (i j) : (S.s i % nk + S.t i j) % nk = S.s j % nk := by unfold t; /-> ⊢ (S.s i % nk + (S.s i + S.s j) % 2) % nk = S.s j % nk -/ rcases nk_cases F with h | h <;> rw [h] <;> omega

lemma sorted {i j k} (ij : i ≠ j) (ik : i ≠ k) (jk : j ≠ k) (h1 : cell (S.r i j) ≤ cell (S.r i k)) (h2 : cell (S.r i k) ≤ cell (S.r j k)) :
    S.K i j k + S.K j i k + S.K k i j ≤ 0 := by
  have ez {i j k} (ij : i ≠ j) (ik : i ≠ k) : S.z i j k = cosl (S.r i j) (S.r i k) (S.r j k) := by
    have := S.r_pos F ij; have := S.r_pos F ik
    --> this✝ : 0 < S.r i j;  this : 0 < S.r i k
    rw [cosl, S.cosine i j k]; field_simp; /-> ⊢ S.z i j k * S.r i j * S.r i k * 2 = S.r i j ^ 2 + S.r i k ^ 2 - (S.r i j ^ 2 + S.r i k ^ 2 - S.z i j k * S.r i j * S.r i k * 2) -/ ring
  unfold K Ker
  rw [ez ij ik, ez ij.symm jk, ez ik.symm jk.symm, S.r_comm j i, S.r_comm k i, S.r_comm k j]
  by_cases hb : cell (S.r i k) < nr; swap
  --> hb : ¬cell (S.r i k) < nr  ⊢ (long)
  · have : ¬cell (S.r j k) < nr := by omega
    simp [kval, hb, this]
  --> hb : cell (S.r i k) < nr  ⊢ (long)
  have a0 := S.r_pos F ij; have b0 := S.r_pos F ik; have c0 := S.r_pos F jk
  --> a0 : 0 < S.r i j;  b0 : 0 < S.r i k;  c0 : 0 < S.r j k  ⊢ (long)
  have ha := h1.trans_lt hb
  --> ha : cell (S.r i j) < nr  ⊢ (long)
  have nn := F.2.2.2.1.2.1
  --> nn : nr ≤ nc  ⊢ (long)
  have tri (i j k) : S.r j k ≤ S.r i j + S.r i k := by simpa [r, dist_eq_norm, add_comm] using dist_triangle_right (S.x k) (S.x j) (S.x i)
  have hc := (cell_lt F c0.le le_rfl).2 (by linarith [tri i j k, (cell_lt F a0.le nn).1 ha, (cell_lt F b0.le nn).1 hb, F.2.2.2.1.2.2.2.2])
  --> hc : cell (S.r j k) < nc  ⊢ (long)
  obtain ⟨a1, a2⟩ := in_cell F a0.le (by omega)
  --> a1 : edge (cell (S.r i j)) ≤ S.r i j;  a2 : S.r i j < edge (cell (S.r i j) + 1)  ⊢ (long)
  obtain ⟨b1, b2⟩ := in_cell F b0.le (by omega)
  --> b1 : edge (cell (S.r i k)) ≤ S.r i k;  b2 : S.r i k < edge (cell (S.r i k) + 1)  ⊢ (long)
  obtain ⟨c1, c2⟩ := in_cell F c0.le hc
  --> c1 : edge (cell (S.r j k)) ≤ S.r j k;  c2 : S.r j k < edge (cell (S.r j k) + 1)  ⊢ (long)
  have H := F.2.2.2.2.2.2.2.2.2.2.2.2.2.2.2.2.1 (nr * cell (S.r i j) + cell (S.r i k)) (by nlinarith only [ha, hb]) _ hc _ (cls_lt F (S.s i))
    (S.t i j) (Nat.mod_lt _ two_pos) (S.t i k) (Nat.mod_lt _ two_pos)
  --> H : cells (S.s i % nk) (S.t i j) (S.t i k) ((nr * cell (S.r i j) + cell (S.r i k)) / nr) ((nr * cell (S.r i j) + cell (S.r i k)) % nr) (cell (S.r j k)) = 0
  --> ⊢ (long)
  rw [Nat.mul_add_div F.2.2.2.1.1, Nat.mul_add_mod, Nat.div_eq_of_lt hb, Nat.mod_eq_of_lt hb, add_zero] at H
  --> H : cells (S.s i % nk) (S.t i j) (S.t i k) (cell (S.r i j)) (cell (S.r i k)) (cell (S.r j k)) = 0
  --> ⊢ (long)
  have et : (S.t i j + S.t i k) % 2 = S.t j k := by unfold t; /-> ⊢ ((S.s i + S.s j) % 2 + (S.s i + S.s k) % 2) % 2 = (S.s j + S.s k) % 2 -/ omega
  have d {i j} (h : i ≠ j) : dmin (S.s i % nk) (S.t i j) ≤ S.r i j := (S.apart i j h).2
  unfold cells at H
  rcases of_ite H with H | H | H | H | H | H | ⟨k1, k2, k3, H⟩
  --> H : cell (S.r i k) < cell (S.r i j)  ⊢ (long)
  · omega
  --> H : cell (S.r j k) < cell (S.r i k)  ⊢ (long)
  · omega
  --> H : edge (cell (S.r i j) + 1) + edge (cell (S.r i k) + 1) ≤ edge (cell (S.r j k))  ⊢ (long)
  · linarith [tri i j k]
  --> H : edge (cell (S.r i j) + 1) ≤ dmin (S.s i % nk) (S.t i j)  ⊢ (long)
  · linarith [d ij]
  --> H : edge (cell (S.r i k) + 1) ≤ dmin (S.s i % nk) (S.t i k)  ⊢ (long)
  · linarith [d ik]
  --> H : edge (cell (S.r j k) + 1) ≤ dmin ((S.s i % nk + S.t i j) % nk) ((S.t i j + S.t i k) % 2)
  --> ⊢ (long)
  · rw [et, S.class_eq F] at H; /-> H : edge (cell (S.r j k) + 1) ≤ dmin (S.s j % nk) (S.t j k)  ⊢ (long) -/ linarith [d jk]
  --> k1 : known (S.s i % nk) (S.t i j) (S.t i k) (cell (S.r i j)) (cell (S.r i k)) = 0
  --> k2 : known ((S.s i % nk + S.t i j) % nk) (S.t i j) ((S.t i j + S.t i k) % 2) (cell (S.r i j)) (cell (S.r j k)) = 0
  --> k3 : known ((S.s i % nk + S.t i k) % nk) (S.t i k) ((S.t i j + S.t i k) % 2) (cell (S.r i k)) (cell (S.r j k)) = 0
  --> H : triangle (S.s i % nk) (S.t i j) (S.t i k) (cell (S.r i j)) (cell (S.r i k)) (cell (S.r j k)) = 0
  --> ⊢ (long)
  have := triangle_ok k1 k2 k3 H h1 h2 ⟨a1, a2.le⟩ ⟨b1, b2.le⟩ ⟨c1, c2.le⟩ a0 b0 c0
    (sq_le_sq' (by linarith [tri i j k]) (by linarith [tri j i k, S.r_comm i j]))
  rw [et, S.class_eq F, S.class_eq F] at this
  rwa [show S.t j i = S.t i j by unfold t; omega, show S.t k i = S.t i k by unfold t; omega, show S.t k j = S.t j k by unfold t; /-> ⊢ (S.s k + S.s j) % 2 = (S.s j + S.s k) % 2 -/ omega]

lemma triple (i j k) (ij : i ≠ j) (ik : i ≠ k) (jk : j ≠ k) : S.K i j k + S.K j i k + S.K k i j ≤ 0 := by
  have h := And.intro (S.sorted F ij ik jk) <| And.intro (S.sorted F ik ij jk.symm) <| And.intro (S.sorted F ij.symm jk ik) <|
    And.intro (S.sorted F jk ij.symm ik.symm) <| And.intro (S.sorted F ik.symm jk.symm ij) (S.sorted F jk.symm ik.symm ij.symm)
  rw [S.r_comm j i, S.r_comm k i, S.r_comm k j, S.K_symm i k j, S.K_symm j k i, S.K_symm k j i] at h
  clear F; grind

lemma star_sum (i) {w} (hw : w < nw) :
    0 ≤ ∑ j, ∑ k, radial (wc w (S.t i j)) (S.r i j) * radial (wc w (S.t i k)) (S.r i k) * (if j = k then 0 else gfun (S.s i % nk) w (S.z i j k)) +
      ∑ j, radial (wc w (S.t i j)) (S.r i j) * Numerics.star (S.s i % nk) w 16 + Numerics.star (S.s i % nk) w 17 := by
  have ok (j) := weight_ok F hw (S.t i j) (r := S.r i j) (norm_nonneg _)
  --> ok : ∀ (j : Fin S.N), (0 ≤ radial (wc w (S.t i j)) (S.r i j) ∧ radial (wc w (S.t i j)) (S.r i j) ≤ 1) ∧ (radial (wc w (S.t i j)) (S.r i j) ≠ 0 → S.t i j = 1 ∧ 1 ≤ S.r i j ∧ S.r i j ≤ rstar)
  generalize hW : (fun j => radial (wc w (S.t i j)) (S.r i j)) = W
  --> W : Fin S.N → ℝ;  hW : (fun j => radial (wc w (S.t i j)) (S.r i j)) = W
  simp only [funext_iff] at hW; simp only [hW] at ok ⊢
  --> hW : ∀ (x : Fin S.N), radial (wc w (S.t i x)) (S.r i x) = W x
  --> ok : ∀ (j : Fin S.N), (0 ≤ W j ∧ W j ≤ 1) ∧ (W j ≠ 0 → S.t i j = 1 ∧ 1 ≤ S.r i j ∧ S.r i j ≤ rstar)
  --> ⊢ 0 ≤ (∑ x, ∑ x_1, W x * W x_1 * if x = x_1 then 0 else gfun (S.s i % nk) w (S.z i x x_1)) + ∑ x, W x * Numerics.star (S.s i % nk) w 16 + Numerics.star (S.s i % nk) w 17
  have e (f : Fin S.N → ℝ) : ∑ j with W j ≠ 0, W j * f j = ∑ j, W j * f j := sum_filter_of_ne fun _ _ => left_ne_zero_of_mul
  refine (multilinear (fun j k => if j = k then 0 else gfun (S.s i % nk) w (S.z i j k)) (by simp) W (fun j => (ok j).1) {j | W j ≠ 0}
    (fun _ => Numerics.star (S.s i % nk) w 16) (Numerics.star (S.s i % nk) w 17) fun T hT => ?_).trans_eq (by simp only [mul_assoc, ← mul_sum, e])
  --> T : Finset (Fin S.N);  hT : T ⊆ {j | W j ≠ 0}
  --> ⊢ 0 ≤ (∑ i_1 ∈ T, ∑ j ∈ T, if i_1 = j then 0 else gfun (S.s i % nk) w (S.z i i_1 j)) + ∑ i_1 ∈ T, Numerics.star (S.s i % nk) w 16 + Numerics.star (S.s i % nk) w 17
  refine (star_ok F ⟨S.N, T, fun j => dir (S.x j - S.x i), fun _ => norm_dir _⟩ (cls_lt F (S.s i)) hw fun j hj k hk => ?_).trans_eq ?_
  --> j : Fin { N := S.N, S := T, u := fun j => dir (S.x j - S.x i), unit := ⋯ }.N
  --> hj : j ∈ { N := S.N, S := T, u := fun j => dir (S.x j - S.x i), unit := ⋯ }.S
  --> k : Fin { N := S.N, S := T, u := fun j => dir (S.x j - S.x i), unit := ⋯ }.N
  --> hk : k ∈ { N := S.N, S := T, u := fun j => dir (S.x j - S.x i), unit := ⋯ }.S.erase j
  --> ⊢ { N := S.N, S := T, u := fun j => dir (S.x j - S.x i), unit := ⋯ }.z j k ≤ zmax (S.s i % nk)
  · obtain ⟨t1, a1, a2⟩ := (ok j).2 (mem_filter.1 (hT hj)).2
    --> t1 : S.t i j = 1;  a1 : 1 ≤ S.r i j;  a2 : S.r i j ≤ rstar
    obtain ⟨t2, b1, b2⟩ := (ok k).2 (mem_filter.1 (hT (mem_erase.1 hk).2)).2
    --> t2 : S.t i k = 1;  b1 : 1 ≤ S.r i k;  b2 : S.r i k ≤ rstar
    have z1 : S.z i j k ≤ 1 := (real_inner_le_norm _ _).trans (by simp [norm_dir])
    change S.z i j k ≤ _
    --> ⊢ S.z i j k ≤ zmax (S.s i % nk)
    rcases F.2.2.2.2.2.2.2.2.2.1 _ (cls_lt F (S.s i)) with h | h
    --> h : 1 ≤ zmax (S.s i % nk)
    · linarith
    --> h : 2 * rstar ^ 2 * (1 - zmax (S.s i % nk)) + (rstar - 1) ^ 2 ≤ near ((S.s i % nk + 1) % nk) ^ 2
    have d : _ ≤ S.r j k := (S.apart j k (mem_erase.1 hk).1.symm).2
    --> d : dmin (S.s j % nk) ((S.s j + S.s k) % 2) ≤ S.r j k
    rw [dmin, if_pos (by unfold t at t1 t2; omega)] at d
    --> d : near (S.s j % nk) ≤ S.r j k
    have d2 := pow_le_pow_left₀ (near_pos F (S.s j)).le d 2
    --> d2 : near (S.s j % nk) ^ 2 ≤ S.r j k ^ 2
    rw [← S.class_eq F i j, t1, S.cosine i j k] at d2
    --> d2 : near ((S.s i % nk + 1) % nk) ^ 2 ≤ S.r i j ^ 2 + S.r i k ^ 2 - 2 * S.r i j * S.r i k * S.z i j k
    have m1 := mul_le_mul_of_nonneg_right (mul_le_mul a2 b2 (by linarith) (by linarith)) (sub_nonneg.2 z1)
    --> m1 : S.r i j * S.r i k * (1 - S.z i j k) ≤ rstar * rstar * (1 - S.z i j k)
    have m2 : (S.r i j - S.r i k) ^ 2 ≤ (rstar - 1) ^ 2 := sq_le_sq' (by linarith) (by linarith)
    exact le_of_mul_le_mul_left (by linarith) (pow_pos (by linarith : 0 < rstar) 2)
  --> ⊢ ∑ i_1 ∈ { N := S.N, S := T, u := fun j => dir (S.x j - S.x i), unit := ⋯ }.S, ∑ j ∈ { N := S.N, S := T, u := fun j => dir (S.x j - S.x i), unit := ⋯ }.S.erase i_1, gfun (S.s i % nk) w ({ N := S.N, S := T, u := fun j => dir (S.x j - S.x i), unit := ⋯ }.z i_1 j) + Numerics.star (S.s i % nk) w 16 * ↑(#{ N := S.N, S := T, u := fun j => dir (S.x j - S.x i), unit := ⋯ }.S) + Numerics.star (S.s i % nk) w 17 = …
  · dsimp only; rw [sum_const, nsmul_eq_mul, mul_comm]; congr 2
    --> ⊢ ∑ i_1 ∈ T, ∑ j ∈ T.erase i_1, … = ∑ i_1 ∈ T, …
    exact sum_congr rfl fun j _ => by rw [← filter_ne, sum_filter]; simp only [ne_eq, ite_not]; /-> j : Fin S.N;  x✝ : j ∈ T  ⊢ (∑ x ∈ T, if j = x then 0 else gfun (S.s i % nk) w (… j x)) = ∑ j_1 ∈ T, if j = j_1 then 0 else gfun (S.s i % nk) w (S.z i j j_1) -/ rfl

lemma square_sum : 0 ≤ ∑ i, ∑ j, S.q i * S.q j * voidp (S.r i j) + ∑ i, ∑ j, ∑ k, S.Q i j k := by
  have sw (n : ℕ) (f : Fin S.N → ℕ → ℝ) : ∑ i, ∑ a ∈ range n, f i a = ∑ a ∈ range n, ∑ i, f i a := sum_comm
  simp only [Q, Sq_eq, sum_add_distrib (s := univ), voidp, mul_sum]; simp only [sw]
  rw [add_left_comm, ← sum_add_distrib]
  refine add_nonneg (sum_nonneg fun l hl => sum_nonneg fun _ _ => sum_nonneg fun i _ => Leg_psd (mem_range.1 hl) _ (fun _ => norm_dir _) _)
    (sum_nonneg fun v hv => ?_)
  --> v : ℕ;  hv : v ∈ range nv
  --> ⊢ 0 ≤ (∑ i, ∑ i_1, S.q i * S.q i_1 * if h : 0 < rho then avg ((prof v h).corr (prof v h)) 0 (S.r i i_1) else 0) + ∑ a ∈ range 24, ∑ i, ∑ i_1, ∑ i_2, ((eta - 1) * sign (S.t i i_1) * sign (S.t i i_2) * (radial (fun x => gc v (S.s i % nk) x a) (S.r i i_1) * radial (fun x => gc v (S.s i % nk) x a) (S.r i i_2)) * Leg (a % 8) (S.z i i_1 i_2) + eps * inr (S.r i i_1) * (eps * inr (S.r i i_2)) / eta)
  rw [mem_range] at hv
  --> hv : v < nv
  have pos := (void_facts F hv).1
  --> pos : 0 < rho
  have eta0 := F.2.2.2.2.2.1.1
  --> eta0 : 0 < eta
  simp only [dif_pos pos]
  --> ⊢ 0 ≤ ∑ x, ∑ x_1, S.q x * S.q x_1 * avg ((prof v pos).corr (prof v pos)) 0 (S.r x x_1) + …
  refine (void_ineq S.x S.q (fun i => rad (S.s i % nk)) (fun i => rad_pos F _) (fun i j h => (S.apart i j h).1) (prof v pos)
    fun i m j => S.q j * scale (S.s i % nk) m * radial (gc v (S.s i % nk) · m) (S.r i j)).trans (add_le_add le_rfl ?_)
  rw [sw]; refine sum_le_sum fun m hm => sum_le_sum fun i _ => ?_
  --> m : ℕ;  hm : m ∈ range 24;  i : Fin S.N;  x✝ : i ∈ univ  ⊢ (long)
  let g (j) := radial (gc v (S.s i % nk) · m) (S.r i j)
  let d (j) := S.q j * (scale (S.s i % nk) m * avg ((Prof.leg _ (rad_pos F (S.s i)) (vn m)).corr (prof v pos)) (m % 8) (S.r i j) - g j)
  have hd (j) : |d j| ≤ eps * inr (S.r i j) := by
    rw [abs_mul]
    --> ⊢ |S.q j| * |scale (S.s i % nk) m * avg ((Prof.leg (rad (S.s i % nk)) ⋯ (vn m)).corr (prof v pos)) (m % 8) (S.r i j) - g j| ≤ eps * inr (S.r i j)
    refine (mul_le_of_le_one_left (abs_nonneg _) (abs_le_one_iff_mul_self_le_one.2 (S.q_self j).le)).trans (mode_err F hv (mem_range.1 hm) ?_)
    --> ⊢ S.r i j = 0 ∨ min (near (S.s i % nk)) 1 ≤ S.r i j
    rcases eq_or_ne i j with rfl | h
    --> ⊢ S.r i i = 0 ∨ min (near (S.s i % nk)) 1 ≤ S.r i i
    · exact .inl (S.r_self i)
    --> h : i ≠ j
    · exact .inr (le_trans (by unfold dmin; split_ifs <;> simp) (S.apart i j h).2)
  have psd := div_nonneg (Leg_psd (l := m % 8) (by omega) (fun j => dir (S.x j - S.x i)) (fun _ => norm_dir _) fun j => eta * S.q j * g j + d j) eta0.le
  --> psd : 0 ≤ (∑ j, ∑ k, (eta * S.q j * g j + d j) * (eta * S.q k * g k + d k) * Leg (m % 8) ⟪dir (S.x j - S.x i), dir (S.x k - S.x i)⟫) / eta
  --> ⊢ (long)
  have h2 : 2 * rad (S.s i % nk) / (2 * vn m + 1) / (2 * (m % 8 : ℕ) + 1) * scale (S.s i % nk) m ^ 2 ≤ 1 := by
    have := rad_pos F (S.s i)
    --> this : 0 < rad (S.s i % nk)
    rw [scale]; split_ifs; /-> h✝ : 8 ≤ m % 8 + 2 * (m / 8)  ⊢ 2 * rad (S.s i % nk) / (2 * ↑(vn m) + 1) / (2 * ↑(m % 8) + 1) * 0 ^ 2 ≤ 1 -/ · simp
    --> h✝ : ¬8 ≤ m % 8 + 2 * (m / 8)
    --> ⊢ … * (1 / √(2 * rad (S.s i % nk) / (2 * ↑(m % 8 + 1 + 2 * (m / 8)) + 1) / (2 * ↑(m % 8) + 1))) ^ 2 ≤ 1
    rw [div_pow, Real.sq_sqrt (by positivity), vn]; /-> ⊢ … / (2 * ↑(m % 8) + 1) * (1 ^ 2 / (2 * rad (S.s i % nk) / (2 * ↑(m % 8 + 1 + 2 * (m / 8)) + 1) / (2 * ↑(m % 8) + 1))) ≤ 1 -/ exact le_of_eq (by field_simp)
  have psd2 := mul_nonneg (sub_nonneg.2 h2) (Leg_psd (l := m % 8) (by omega) (fun j => dir (S.x j - S.x i)) (fun _ => norm_dir _) fun j => S.q j * g j)
  --> psd2 : 0 ≤ (1 - 2 * rad (S.s i % nk) / (2 * ↑(vn m) + 1) / (2 * ↑(m % 8) + 1) * scale (S.s i % nk) m ^ 2) * ∑ j, ∑ k, S.q j * g j * (S.q k * g k) * Leg (m % 8) ⟪dir (S.x j - S.x i), dir (S.x k - S.x i)⟫
  --> ⊢ (long)
  have sy : 0 ≤ ∑ j, ∑ k, (S.q j * g j * d k * Leg (m % 8) (S.z i j k) - S.q k * g k * d j * Leg (m % 8) (S.z i j k)) := by
    simp only [sum_sub_distrib]; rw [sub_nonneg, sum_comm]
    --> ⊢ ∑ y, ∑ x, S.q y * g y * d x * Leg (m % 8) (S.z i x y) ≤ ∑ x, ∑ x_1, S.q x * g x * d x_1 * Leg (m % 8) (S.z i x x_1)
    exact sum_le_sum fun j _ => sum_le_sum fun k _ => by rw [z, z, real_inner_comm]
  refine (le_add_of_nonneg_right (add_nonneg (add_nonneg psd psd2) sy)).trans ?_
  simp only [sum_div, mul_sum, ← sum_add_distrib]
  refine sum_le_sum fun j _ => sum_le_sum fun k _ => ?_
  --> j : Fin S.N;  x✝¹ : j ∈ univ;  k : Fin S.N;  x✝ : k ∈ univ  ⊢ (long)
  have h1 : d j * d k * Leg (m % 8) (S.z i j k) ≤ eps * inr (S.r i j) * (eps * inr (S.r i k)) :=
    (le_abs_of (Leg_abs (by omega) (norm_dir _) (norm_dir _))).trans
      (by rw [abs_mul]; /-> ⊢ |d j| * |d k| ≤ eps * inr (S.r i j) * (eps * inr (S.r i k)) -/ exact mul_le_mul (hd j) (hd k) (abs_nonneg _) ((abs_nonneg _).trans (hd j)))
  refine le_trans (le_of_eq ?_) (add_le_add le_rfl (div_le_div_of_nonneg_right h1 eta0.le))
  rw [← q_mul, ← q_mul]
  linear_combination (norm := (simp only [d, g, r, z]; ring1)) S.q j * S.q k * g j * g k * Leg (m % 8) (S.z i j k) * (1 - eta) * S.q_self i +
    (eta * S.q j * S.q k * g j * g k + S.q j * g j * d k + S.q k * g k * d j) * Leg (m % 8) (S.z i j k) * mul_inv_cancel₀ eta0.ne'

theorem bound : S.N * lower + ∑ i, ∑ j, two (S.s i) (S.s j) (S.r i j) ≤ energy S.q S.x := by
  have sw (n : ℕ) (f : Fin S.N → ℕ → ℝ) : ∑ a ∈ range n, ∑ i, f i a = ∑ i, ∑ a ∈ range n, f i a := sum_comm
  have h2 := S.square_sum F
  --> h2 : 0 ≤ ∑ i, ∑ j, S.q i * S.q j * voidp (S.r i j) + ∑ i, ∑ j, ∑ k, S.Q i j k
  have h3 := sum_nonneg (s := univ) fun i _ => sum_nonneg fun w hw => S.star_sum F i (mem_range.1 hw)
  --> h3 : 0 ≤ ∑ i, ∑ i_1 ∈ range nw, ((∑ j, ∑ k, radial (wc i_1 (S.t i j)) (S.r i j) * radial (wc i_1 (S.t i k)) (S.r i k) * if j = k then 0 else gfun (S.s i % nk) i_1 (S.z i j k)) + ∑ j, radial (wc i_1 (S.t i j)) (S.r i j) * Numerics.star (S.s i % nk) i_1 16 + Numerics.star (S.s i % nk) i_1 17)
  let K (i j k) := if j = k then S.Q i j k else S.K i j k
  have eK (i j k) : ∑ w ∈ range nw, radial (wc w (S.t i j)) (S.r i j) * radial (wc w (S.t i k)) (S.r i k) *
      (if j = k then 0 else gfun (S.s i % nk) w (S.z i j k)) = K i j k - S.Q i j k := by
    simp only [K]; /-> ⊢ … = (if j = k then S.Q i j k else S.K i j k) - S.Q i j k -/ split_ifs <;> simp [Salt.K, Q, Ker_eq]
  simp only [sum_add_distrib, sw, eK, sum_sub_distrib] at h3
  --> h3 : 0 ≤ ∑ x, ∑ x_1, ∑ x_2, K x x_1 x_2 - ∑ x, ∑ x_1, ∑ x_2, S.Q x x_1 x_2 + ∑ x, ∑ i, ∑ a ∈ range nw, radial (wc a (S.t x i)) (S.r x i) * Numerics.star (S.s x % nk) a 16 + ∑ x, ∑ x_1 ∈ range nw, Numerics.star (S.s x % nk) x_1 17
  have h4 := triple_sum K (fun i j k => by rcases eq_or_ne j k with rfl | h; rfl; /-> i j k : Fin S.N;  h : j ≠ k  ⊢ K i j k = K i k j -/ simp [K, h, h.symm, S.K_symm i j k])
    fun i j k ij ik jk => by simpa [K, ij, ik, jk] using S.triple F i j k ij ik jk
  --> h4 : ∑ i, ∑ j, ∑ k, K i j k ≤ ∑ i, ∑ j, (K i j j + 2 * K i i j) - ∑ i, 2 * K i i i
  have e1 (i j) : K i i j = Sqr (S.s i % nk) 0 (S.t i j) 0 (S.r i j) 1 := by
    simp [K, Salt.K, Q, Ker_eq, r_self, t_self, Sq_centre F, radial_zero F, wc]
  have e2 (i j) : K i j j = Sqr (S.s i % nk) (S.t i j) (S.t i j) (S.r i j) (S.r i j) 1 := by simp [K, Q, z_self]
  simp only [e1] at h4; simp only [e2, sum_add_distrib] at h4
  --> h4 : ∑ i, ∑ j, ∑ k, K i j k ≤ ∑ x, ∑ x_1, Sqr (S.s x % nk) (S.t x x_1) (S.t x x_1) (S.r x x_1) (S.r x x_1) 1 + ∑ x, ∑ x_1, 2 * Sqr (S.s x % nk) 0 (S.t x x_1) 0 (S.r x x_1) 1 - ∑ x, 2 * Sqr (S.s x % nk) 0 (S.t x x) 0 (S.r x x) 1
  have h5 : ∑ i, ∑ j, (excess (S.s i) (S.s j) (S.r i j) + excess (S.s j) (S.s i) (S.r j i)) ≤
      ∑ i, ∑ j, if i = j then 2 * (2 * Sqr (S.s i % nk) 0 (S.t i i) 0 (S.r i i) 1 - lower - ∑ w ∈ range nw, Numerics.star (S.s i % nk) w 17) else 0 := by
    refine sum_le_sum fun i _ => sum_le_sum fun j _ => ?_
    --> i : Fin S.N;  x✝¹ : i ∈ univ;  j : Fin S.N;  x✝ : j ∈ univ
    --> ⊢ excess (S.s i) (S.s j) (S.r i j) + excess (S.s j) (S.s i) (S.r j i) ≤ …
    split_ifs with h
    --> h : i = j
    --> ⊢ excess (S.s i) (S.s j) (S.r i j) + excess (S.s j) (S.s i) (S.r j i) ≤ 2 * (2 * Sqr (S.s i % nk) 0 (S.t i i) 0 (S.r i i) 1 - lower - ∑ w ∈ range nw, Numerics.star (S.s i % nk) w 17)
    · subst h
      --> ⊢ excess (S.s i) (S.s i) (S.r i i) + excess (S.s i) (S.s i) (S.r i i) ≤ …
      have e : voidp 0 = ∑ v ∈ range nv, (overlap v 0 24 1 0 - overlap v 0 24 0 0) := sum_congr rfl fun v hv => by
        --> v : ℕ;  hv : v ∈ range nv
        --> ⊢ (if h : 0 < rho then avg ((prof v h).corr (prof v h)) 0 0 else 0) = overlap v 0 24 1 0 - overlap v 0 24 0 0
        have pos := (void_facts F (mem_range.1 hv)).1
        --> pos : 0 < rho
        rw [dif_pos pos]; /-> ⊢ avg ((prof v pos).corr (prof v pos)) 0 0 = overlap v 0 24 1 0 - overlap v 0 24 0 0 -/ exact (mode_self v pos).avg0
      have t0 := S.t_self i; have q1 := S.q_self i
      --> t0 : S.t i i = 0;  q1 : S.q i * S.q i = 1
      simp only [t, q] at t0 q1
      --> t0 : (S.s i + S.s i) % 2 = 0;  q1 : sign (S.s i) * sign (S.s i) = 1
      simp only [excess, diagp, r_self, t, t0, q1, e, two_zero, Sq_centre F, radial_zero F, wc, zero_ne_one, false_and, if_false, zero_mul, sum_const_zero, div_zero]
      linarith only [F.2.2.2.2.2.2.2.2.2.2.2.2.2.2.2.1.1 _ (S.lt i)]
    --> h : ¬i = j  ⊢ excess (S.s i) (S.s j) (S.r i j) + excess (S.s j) (S.s i) (S.r j i) ≤ 0
    · rcases le_total (S.s j) (S.s i) with k | k
      --> k : S.s j ≤ S.s i
      · rw [S.r_comm j i]; /-> ⊢ excess (S.s i) (S.s j) (S.r i j) + excess (S.s j) (S.s i) (S.r i j) ≤ 0 -/ exact pair_ok F (S.lt i) k (S.apart i j h).2
      --> k : S.s i ≤ S.s j
      · rw [S.r_comm i j, add_comm]; /-> ⊢ excess (S.s j) (S.s i) (S.r j i) + excess (S.s i) (S.s j) (S.r j i) ≤ 0 -/ exact pair_ok F (S.lt j) k (S.apart j i (Ne.symm h)).2
  simp only [sum_add_distrib, sum_ite_eq, mem_univ, if_true] at h5
  --> h5 : ∑ x, ∑ x_1, excess (S.s x) (S.s x_1) (S.r x x_1) + ∑ x, ∑ x_1, excess (S.s x_1) (S.s x) (S.r x_1 x) ≤ ∑ x, 2 * (2 * Sqr (S.s x % nk) 0 (S.t x x) 0 (S.r x x) 1 - lower - ∑ w ∈ range nw, Numerics.star (S.s x % nk) w 17)
  rw [sum_comm (f := fun i j => excess (S.s j) (S.s i) (S.r j i)), ← mul_sum] at h5
  --> h5 : … + ∑ y, ∑ x, excess (S.s y) (S.s x) (S.r y x) ≤ 2 * ∑ i, (2 * Sqr (S.s i % nk) 0 (S.t i i) 0 (S.r i i) 1 - lower - ∑ w ∈ range nw, Numerics.star (S.s i % nk) w 17)
  have h6 : 2 * energy S.q S.x = ∑ i, ∑ j, S.q i * S.q j / S.r i j :=
    (energy_eq _ _).trans (sum_congr rfl fun i _ => sum_congr rfl fun j _ => by rw [r, norm_sub_rev])
  simp only [excess, diagp, sum_add_distrib, sum_sub_distrib, ← sum_div, sum_const, card_univ, Fintype.card_fin, nsmul_eq_mul] at h5
  simp only [q, t] at h2 h3 h4 h5 h6
  --> h2 : 0 ≤ ∑ i, ∑ j, sign (S.s i) * sign (S.s j) * voidp (S.r i j) + ∑ i, ∑ j, ∑ k, S.Q i j k
  --> h3 : 0 ≤ … + ∑ x, ∑ i, ∑ a ∈ range nw, radial (wc a ((S.s x + S.s i) % 2)) (S.r x i) * Numerics.star (S.s x % nk) a 16 + …
  --> h4 : ∑ i, ∑ j, ∑ k, K i j k ≤ ∑ x, ∑ x_1, Sqr (S.s x % nk) ((S.s x + S.s x_1) % 2) ((S.s x + S.s x_1) % 2) (S.r x x_1) (S.r x x_1) 1 + ∑ x, ∑ x_1, 2 * Sqr (S.s x % nk) 0 ((S.s x + S.s x_1) % 2) 0 (S.r x x_1) 1 - ∑ x, 2 * Sqr (S.s x % nk) 0 ((S.s x + S.s x) % 2) 0 (S.r x x) 1
  --> h6 : 2 * energy S.q S.x = ∑ i, ∑ j, sign (S.s i) * sign (S.s j) / S.r i j
  linarith only [h2, h3, h4, h5, h6]
end Salt

lemma crowded (F : Facts) (h : ¬near 0 ≤ 1 - mis) {t} (ht : t < 3) {r : ℝ} (r0 : 0 < r) (h0 : t = 0 → near 0 ≤ r) (h1 : t = 1 → 1 ≤ r) :
    two 2 t r + (if t = 2 ∧ r < near 0 then bonus else 0) ≤ Numerics.sign (t % 2) / r / 2 := by
  obtain ⟨b0, n1, n2, n3, -, H, n4⟩ := F.2.2.2.2.2.2.2.2.2.2.2.2.2.2.2.1.2.resolve_left h
  --> b0 : 0 ≤ bonus;  n1 : 256 * near 0 ≤ ↑ncrowd;  n2 : ncrowd < nfar;  n3 : 256 ≤ nfar
  --> H : ∀ k < nstep + nfar + 1, ∀ t < 3, k < first t ∨ 2 * area 2 t k ≤ ceiling t k ∧ 2 * area 2 t k + phi 2 t k ≤ ceiling t k
  --> n4 : ↑ncrowd ≤ 256 * near 0
  have main {C} := two_le (s := 2) (t := t) (k0 := Numerics.first t) (C := C) (ceiling t) (by unfold Numerics.first; split_ifs <;> omega) (fun k hk => H k hk t ht)
    (fun k hk => by rw [ceiling, ceiling, if_neg (by omega), if_neg (by omega)]) r0
    (by unfold Numerics.first; split_ifs with a b <;> push_cast; /-> C : ℝ;  a : t = 0  ⊢ ↑ncrowd ≤ 256 * r -/ exacts [by linarith [h0 a], by linarith [h1 b], by positivity])
  --> main : ∀ {C : ℝ}, ceiling t ⌊256 * r⌋₊ ≤ C → ceiling t (⌊256 * r⌋₊ + 1) ≤ C → two 2 t r ≤ C / r / 2
  split_ifs with c
  --> c : t = 2 ∧ r < near 0  ⊢ two 2 t r + bonus ≤ sign (t % 2) / r / 2
  · have k : ⌊256 * r⌋₊ < ncrowd := (Nat.floor_lt (by positivity)).2 (by linarith)
    have k1 := mul_le_mul_of_nonneg_left (Nat.lt_floor_add_one (256 * r)).le b0
    --> k1 : bonus * (256 * r) ≤ bonus * (↑⌊256 * r⌋₊ + 1)
    have := main (C := Numerics.sign (t % 2) - 2 * bonus * r) (by rw [ceiling, if_pos ⟨c.1, k.le⟩]; /-> ⊢ sign (t % 2) - bonus * (↑⌊256 * r⌋₊ + 1) / 128 ≤ sign (t % 2) - 2 * bonus * r -/ linarith)
      (by rw [ceiling, if_pos ⟨c.1, k⟩]; push_cast; /-> ⊢ sign (t % 2) - bonus * (↑⌊256 * r⌋₊ + 1 + 1) / 128 ≤ sign (t % 2) - 2 * bonus * r -/ linarith)
    --> this : two 2 t r ≤ (sign (t % 2) - 2 * bonus * r) / r / 2
    rw [sub_div, mul_div_cancel_right₀ _ r0.ne'] at this; /-> this : two 2 t r ≤ (sign (t % 2) / r - 2 * bonus) / 2 -/ linarith
  --> c : ¬(t = 2 ∧ r < near 0)  ⊢ two 2 t r + 0 ≤ sign (t % 2) / r / 2
  · rw [add_zero]; /-> ⊢ two 2 t r ≤ sign (t % 2) / r / 2 -/ exact main (sub_le_self _ (by positivity)) (sub_le_self _ (by positivity))

theorem lower_ok (hm : mis = mismatch) (m1 : mis < 1) (F : Facts) : Claim lower := by
  intro N q x hq sep
  --> N : ℕ;  q : Fin N → ℝ;  x : Fin N → Space;  hq : ∀ (i : Fin N), q i = 1 ∨ q i = -1
  --> sep : ∀ (i j : Fin N), i ≠ j → radius (q i) + radius (q j) ≤ ‖x i - x j‖  ⊢ ↑N * lower ≤ energy q x
  obtain ⟨f1, f2, f3⟩ := F.2.2.1
  --> f1 : ∀ s < nk, 2 * rad s ≤ near s;  f2 : rad 0 + rad (1 % nk) ≤ 1;  f3 : near (1 % nk) ≤ 1 + mis
  simp only [radius, ← hm] at sep
  --> sep : ∀ (i j : Fin N), i ≠ j → (1 - mis * q i) / 2 + (1 - mis * q j) / 2 ≤ ‖x i - x j‖
  have ex (i) : ∃ s, s = 1 ∧ q i = -1 ∨ s = 0 ∧ q i = 1 ∧ (∀ j, i ≠ j → q j = 1 → near 0 ≤ ‖x j - x i‖) ∨
      s = 2 ∧ q i = 1 ∧ ∃ j, i ≠ j ∧ q j = 1 ∧ ‖x j - x i‖ < near 0 := by
    rcases hq i with h | h
    --> h : q i = 1
    · by_cases! k : ∀ j, i ≠ j → q j = 1 → near 0 ≤ ‖x j - x i‖
      --> k : ∀ (j : Fin N), i ≠ j → q j = 1 → near 0 ≤ ‖x j - x i‖
      exacts [⟨0, .inr (.inl ⟨rfl, h, k⟩)⟩, ⟨2, .inr (.inr ⟨rfl, h, k⟩)⟩]
    --> h : q i = -1
    · exact ⟨1, .inl ⟨rfl, h⟩⟩
  choose s hs using ex
  --> s : Fin N → ℕ
  --> hs : ∀ (i : Fin N), s i = 1 ∧ q i = -1 ∨ (s i = 0 ∧ q i = 1 ∧ ∀ (j : Fin N), i ≠ j → q j = 1 → near 0 ≤ ‖x j - x i‖) ∨ s i = 2 ∧ q i = 1 ∧ ∃ j, i ≠ j ∧ q j = 1 ∧ ‖x j - x i‖ < near 0
  have lt (i) : s i < 3 := by rcases hs i with ⟨h, -⟩ | ⟨h, -⟩ | ⟨h, -⟩ <;> omega
  have eq (i) : q i = Numerics.sign (s i % 2) := by rcases hs i with ⟨h, k⟩ | ⟨h, k, -⟩ | ⟨h, k, -⟩ <;> norm_num [h, k, Numerics.sign]
  have alone {i} (h : s i = 0) : ∀ j, i ≠ j → q j = 1 → near 0 ≤ ‖x j - x i‖ := by
    rcases hs i with ⟨_, -⟩ | ⟨-, -, k⟩ | ⟨_, -⟩ <;> first | exact k | omega
  let W (i j) := q i * q j / ‖x j - x i‖ / 2 - two (s i) (s j) ‖x j - x i‖ - if i = j then lower else 0
  let A : Finset (Fin N) := {i | s i < 2}
  have inA {i} : i ∈ A ↔ s i < 2 := by simp [A]
  have outA {i} (h : i ∈ Aᶜ) : s i = 2 := by rw [mem_compl, inA] at h; have := lt i; /-> h : ¬s i < 2;  this : s i < 3 -/ omega
  have h1 : 0 ≤ ∑ i ∈ A, ∑ j ∈ A, W i j := by
    let e := A.equivFin.symm
    have l2 (i) : s (e i) < 2 := inA.1 (e i).2
    have := Salt.bound ⟨_, fun i => s (e i), fun i => x (e i), l2, fun i j h => by
      --> i j : Fin #A;  h : i ≠ j
      --> ⊢ rad (s ↑(e i) % nk) + rad (s ↑(e j) % nk) ≤ ‖x ↑(e j) - x ↑(e i)‖ ∧ dmin (s ↑(e i) % nk) ((s ↑(e i) + s ↑(e j)) % 2) ≤ ‖x ↑(e j) - x ↑(e i)‖
      have ne : (e i).1 ≠ e j := by simpa using h
      have k1 := sep _ _ ne.symm
      --> k1 : (1 - mis * q ↑(e j)) / 2 + (1 - mis * q ↑(e i)) / 2 ≤ ‖x ↑(e j) - x ↑(e i)‖
      have k2 := fun h => alone h _ ne
      --> k2 : s ↑(e i) = 0 → q ↑(e j) = 1 → near 0 ≤ ‖x ↑(e j) - x ↑(e i)‖
      have k3 := f1 _ (cls_lt F (s (e i)))
      --> k3 : 2 * rad (s ↑(e i) % nk) ≤ near (s ↑(e i) % nk)
      have := l2 i; have := l2 j
      --> this✝ : s ↑(e i) < 2;  this : s ↑(e j) < 2
      simp only [eq, Numerics.sign] at k1 k2
      --> k1 : (1 - mis * (1 - 2 * ↑(s ↑(e j) % 2))) / 2 + (1 - mis * (1 - 2 * ↑(s ↑(e i) % 2))) / 2 ≤ ‖x ↑(e j) - x ↑(e i)‖
      --> k2 : s ↑(e i) = 0 → 1 - 2 * ↑(s ↑(e j) % 2) = 1 → near 0 ≤ ‖x ↑(e j) - x ↑(e i)‖
      interval_cases s (e i) <;> interval_cases s (e j) <;> norm_num [dmin] at k1 k2 k3 ⊢ <;> constructor <;> linarith⟩ F
    have en := energy_eq (fun i => Numerics.sign (s (e i))) fun i => x (e i)
    --> en : (2 * energy (fun i => sign (s ↑(e i))) fun i => x ↑(e i)) = ∑ i, ∑ j, sign (s ↑(e i)) * sign (s ↑(e j)) / ‖x ↑(e i) - x ↑(e j)‖
    have es (f : Fin N → ℝ) : ∑ i ∈ A, f i = ∑ i, f (e i) := by rw [e.sum_comp (fun i => f i), sum_coe_sort]
    rw [sum_congr rfl fun i _ => sum_congr rfl fun j _ => by rw [norm_sub_rev]] at en
    --> en : … = ∑ i, ∑ j, sign (s ↑(e i)) * sign (s ↑(e j)) / ‖x ↑(e j) - x ↑(e i)‖
    simp only [es, W, sum_sub_distrib, ← sum_div, eq, Nat.mod_eq_of_lt (l2 _), Subtype.val_inj, e.apply_eq_iff_eq, sum_ite_eq, mem_univ,
      if_true, sum_const, card_univ, Fintype.card_fin, nsmul_eq_mul]
    --> ⊢ 0 ≤ (∑ i, ∑ x_1, sign (s ↑(e i)) * sign (s ↑(e x_1)) / ‖x ↑(e x_1) - x ↑(e i)‖) / 2 - ∑ x_1, ∑ x_2, two (s ↑(e x_1)) (s ↑(e x_2)) ‖x ↑(e x_2) - x ↑(e x_1)‖ - ↑(#A) * lower
    unfold Salt.q Salt.r at this; dsimp only at this
    --> this : ↑(#A) * lower + ∑ i, ∑ j, two (s ↑(e i)) (s ↑(e j)) ‖x ↑(e j) - x ↑(e i)‖ ≤ energy (fun i => sign (s ↑(e i))) fun i => x ↑(e i)
    linarith only [this, en]
  have partner {i} (h : s i = 2) : q i = 1 ∧ ¬near 0 ≤ 1 - mis ∧ ∃ j, i ≠ j ∧ s j = 2 ∧ ‖x j - x i‖ < near 0 := by
    rcases hs i with ⟨_, -⟩ | ⟨_, -⟩ | ⟨-, qi, j, ne, qj, k⟩; omega; /-> left✝ : s i = 0 -/ omega
    --> qi : q i = 1;  j : Fin N;  ne : i ≠ j;  qj : q j = 1;  k : ‖x j - x i‖ < near 0
    refine ⟨qi, by have := sep j i ne.symm; rw [qi, qj] at this; linarith, j, ne, ?_, k⟩
    --> ⊢ s j = 2
    rcases hs j with ⟨-, a⟩ | ⟨-, -, a⟩ | ⟨a, -⟩
    --> a : q j = -1
    exacts [by linarith, by linarith [a i ne.symm qi, norm_sub_rev (x i) (x j)], a]
  have b0 {i} (h : s i = 2) := F.2.2.2.2.2.2.2.2.2.2.2.2.2.2.2.1.2.resolve_left (partner h).2.1
  --> b0 : ∀ {i : Fin N}, s i = 2 → 0 ≤ bonus ∧ 256 * near 0 ≤ ↑ncrowd ∧ ncrowd < nfar ∧ 256 ≤ nfar ∧ 256 * phi 2 2 0 - bonus ≤ -lower ∧ (∀ k < nstep + nfar + 1, ∀ t < 3, k < first t ∨ 2 * area 2 t k ≤ ceiling t k ∧ 2 * area 2 t k + phi 2 t k ≤ ceiling t k) ∧ ↑ncrowd ≤ 256 * near 0
  have h2 {i j} (h : s i = 2) (ne : i ≠ j) : (if s j = 2 ∧ ‖x j - x i‖ < near 0 then bonus else 0) ≤ W i j ∧ W j i = W i j := by
    obtain ⟨qi, c, -⟩ := partner h
    --> qi : q i = 1;  c : ¬near 0 ≤ 1 - mis
    have k := sep j i ne.symm
    --> k : (1 - mis * q j) / 2 + (1 - mis * q i) / 2 ≤ ‖x j - x i‖
    have r0 : 0 < ‖x j - x i‖ := by rcases hq j with qj | qj <;> rw [qi, qj] at k <;> linarith
    have := crowded F c (lt j) r0 (fun h => norm_sub_rev (x i) _ ▸ alone h i ne.symm qi) fun h => by
      --> h : s j = 1  ⊢ 1 ≤ ‖x j - x i‖
      rw [qi, eq, h] at k; norm_num [Numerics.sign] at k; /-> k : (1 + mis) / 2 + (1 - mis) / 2 ≤ ‖x j - x i‖ -/ linarith
    --> this : (two 2 (s j) ‖x j - x i‖ + if s j = 2 ∧ ‖x j - x i‖ < near 0 then bonus else 0) ≤ sign (s j % 2) / ‖x j - x i‖ / 2
    simp only [W, if_neg ne, if_neg ne.symm, norm_sub_rev (x i) (x j), two_symm (s j) _ r0, h, qi, one_mul, mul_one, and_true]
    --> ⊢ (if s j = 2 ∧ ‖x j - x i‖ < near 0 then bonus else 0) ≤ q j / ‖x j - x i‖ / 2 - two 2 (s j) ‖x j - x i‖ - 0
    rw [eq j]; /-> ⊢ … ≤ sign (s j % 2) / ‖x j - x i‖ / 2 - two 2 (s j) ‖x j - x i‖ - 0 -/ linarith only [this]
  have h3 {i j} (h : s i = 2) (ne : i ≠ j) : 0 ≤ W i j := le_trans (by have := (b0 h).1; positivity) (h2 h ne).1
  have h4 : 0 ≤ ∑ i, ∑ j, W i j := by
    rw [← sum_add_sum_compl A]
    --> ⊢ 0 ≤ ∑ i ∈ A, ∑ j, W i j + ∑ i ∈ Aᶜ, ∑ j, W i j
    refine add_nonneg (h1.trans (sum_le_sum fun i hi => sum_le_sum_of_subset_of_nonneg (subset_univ _) fun j _ hj => ?_)) (sum_nonneg fun i hi => ?_)
    --> i : Fin N;  hi : i ∈ A;  j : Fin N;  x✝ : j ∈ univ;  hj : j ∉ A  ⊢ 0 ≤ W i j
    · have ne : j ≠ i := fun h => hj (h ▸ hi)
      have h := outA (mem_compl.2 hj)
      --> h : s j = 2
      exact (h2 h ne).2 ▸ h3 h ne
    --> i : Fin N;  hi : i ∈ Aᶜ  ⊢ 0 ≤ ∑ j, W i j
    have h := outA hi
    --> h : s i = 2
    obtain ⟨-, -, j, ne, c⟩ := partner h
    --> j : Fin N;  ne : i ≠ j;  c : s j = 2 ∧ ‖x j - x i‖ < near 0
    refine le_trans ?_ (sum_le_sum_of_subset_of_nonneg (subset_univ {i, j}) fun k _ hk => h3 h (by rintro rfl; /-> x✝ : i ∈ univ;  hk : i ∉ {i, j}  ⊢ False -/ simp at hk))
    --> ⊢ 0 ≤ ∑ i_1 ∈ {i, j}, W i i_1
    have k := (h2 h ne).1
    --> k : (if s j = 2 ∧ ‖x j - x i‖ < near 0 then bonus else 0) ≤ W i j
    rw [if_pos c] at k
    --> k : bonus ≤ W i j
    rw [sum_pair ne, show W i i = -(256 * phi 2 2 0) - lower by simp [W, h, two_zero]]
    --> ⊢ 0 ≤ -(256 * phi 2 2 0) - lower + W i j
    linarith only [k, (b0 h).2.2.2.2.1]
  have h5 := sum_nonneg (s := range 3) fun m _ => two_ineq x nstep 256 fun i => step m (s i)
  --> h5 : 0 ≤ ∑ i ∈ range 3, ∑ i_1, ∑ j, avg (steps2 nstep (step i (s i_1)) (step i (s j))) 0 (256 * ‖x j - x i_1‖)
  rw [sum_comm, sum_congr rfl fun _ _ => sum_comm] at h5
  --> h5 : 0 ≤ ∑ x_1, ∑ y, ∑ x_2 ∈ range 3, avg (steps2 nstep (step x_2 (s x_1)) (step x_2 (s y))) 0 (256 * ‖x y - x x_1‖)
  have en := energy_eq q x
  --> en : 2 * energy q x = ∑ i, ∑ j, q i * q j / ‖x i - x j‖
  rw [sum_congr rfl fun i _ => sum_congr rfl fun j _ => by rw [norm_sub_rev]] at en
  --> en : 2 * energy q x = ∑ i, ∑ j, q i * q j / ‖x j - x i‖
  simp only [W, two, sum_sub_distrib, ← sum_div, sum_ite_eq, mem_univ, if_true, sum_const, card_univ, Fintype.card_fin, nsmul_eq_mul] at h4
  --> h4 : 0 ≤ (∑ i, ∑ i_1, q i * q i_1 / ‖x i_1 - x i‖) / 2 - ∑ x_1, ∑ x_2, ∑ m ∈ range 3, avg (steps2 nstep (step m (s x_1)) (step m (s x_2))) 0 (256 * ‖x x_2 - x x_1‖) - ↑N * lower
  linarith only [h4, h5, en]
end

open Finset Numerics Upper in
theorem upper_ok (hm : mis = mismatch) (F : Facts) : ¬Claim upper := by
  obtain ⟨h1, h2, h3⟩ := F.2.2.2.2.2.2.2.2.2.2.2.2.2.2.2.2.2.1
  --> h1 : skew ≤ 1;  h2 : 60 ≤ reach;  h3 : 1 + |mis| ≤ √((2 + 2 * ↑skew) / (1 + 2 * ↑skew))
  have h4 := F.2.2.2.2.2.2.2.2.2.2.2.2.2.2.2.2.2.2.1
  --> h4 : ∑ i ∈ range (2 * reach + 1), ∑ j ∈ range (2 * reach + 1), ∑ k ∈ range (2 * reach + 1), (2 * plane (2 * i + 1) j k - plane (2 * i) j k - plane (2 * i + 2) j k) + 22200 / ↑reach ^ 4 < 16 * upper
  rw [hm] at h3
  --> h3 : 1 + |mismatch| ≤ √((2 + 2 * ↑skew) / (1 + 2 * ↑skew))
  refine not_claim h1 h3 h2 (lt_of_eq_of_lt ?_ h4)
  --> ⊢ ∑ d ∈ cube reach, cellpot skew d + 22200 / ↑reach ^ 4 = ∑ i ∈ range (2 * reach + 1), ∑ j ∈ range (2 * reach + 1), ∑ k ∈ range (2 * reach + 1), (2 * plane (2 * i + 1) j k - plane (2 * i) j k - plane (2 * i + 2) j k) + 22200 / ↑reach ^ 4
  clear h4 h3 F
  rw [add_left_inj]
  --> ⊢ ∑ d ∈ cube reach, cellpot skew d = …
  have e (f : ℤ → ℝ) : ∑ d ∈ Icc (-reach : ℤ) reach, f d = ∑ i ∈ range (2 * reach + 1), f (i - reach) := by
    symm; refine sum_nbij' (fun i => i - reach) (fun d => (d + reach).toNat) ?_ ?_ ?_ ?_ fun _ _ => rfl
    --> ⊢ ∀ a ∈ range (2 * reach + 1), ↑a - ↑reach ∈ Icc (-↑reach) ↑reach
    all_goals simp only [mem_range, mem_Icc]; omega
  have sq (a b : ℕ) : (sqd a b : ℝ) = (a - b) ^ 2 := by
    rcases le_total a b with h | h <;> simp [sqd, h] <;> ring
  have si (a b c : ℕ) : site a b c = pot skew (a - (2 * reach + 1), b - (2 * reach + 1), c - (2 * reach + 1)) := by
    have (n : ℕ) : coulomb n = √((1 + 2 * skew) / n) := by unfold coulomb; /-> ⊢ (if n = 0 then 0 else √((1 + 2 * ↑skew) / ↑n)) = √((1 + 2 * ↑skew) / ↑n) -/ split_ifs with h <;> simp [h]
    rw [site, this, pot, form]; congr 2; push_cast [sq]; /-> ⊢ (↑a - (2 * ↑reach + 1)) ^ 2 + (↑b - (2 * ↑reach + 1)) ^ 2 + (↑c - (2 * ↑reach + 1)) ^ 2 + ↑skew * ((↑a - ↑b) ^ 2 + (↑a - ↑c) ^ 2 + (↑b - ↑c) ^ 2) = (↑a - (2 * ↑reach + 1)) ^ 2 + (↑b - (2 * ↑reach + 1)) ^ 2 + (↑c - (2 * ↑reach + 1)) ^ 2 + ↑skew * ((↑a - (2 * ↑reach + 1) - (↑b - (2 * ↑reach + 1))) ^ 2 + (↑a - (2 * ↑reach + 1) - (↑c - (2 * ↑reach + 1))) ^ 2 + (↑b - (2 * ↑reach + 1) - (↑c - (2 * ↑reach + 1))) ^ 2) -/ ring
  simp only [cube, sum_product, e]
  --> ⊢ ∑ i ∈ range (2 * reach + 1), ∑ i_1 ∈ range (2 * reach + 1), ∑ i_2 ∈ range (2 * reach + 1), cellpot skew (↑i - ↑reach, ↑i_1 - ↑reach, ↑i_2 - ↑reach) = …
  refine sum_congr rfl fun i _ => sum_congr rfl fun j _ => sum_congr rfl fun k _ => ?_
  --> i : ℕ;  x✝² : i ∈ range (2 * reach + 1);  j : ℕ;  x✝¹ : j ∈ range (2 * reach + 1);  k : ℕ
  --> x✝ : k ∈ range (2 * reach + 1)
  --> ⊢ cellpot skew (↑i - ↑reach, ↑j - ↑reach, ↑k - ↑reach) = … - plane (2 * i + 2) j k
  simp only [cellpot, steps, Dif, plane, row, si, Prod.mk_add_mk]; push_cast; ring_nf

theorem main : Facts → Claim (-0.88348546) ∧ ¬Claim (-0.88133650) :=
  fun F => ⟨lower_ok (by norm_num [Numerics.mis, mismatch]) (by norm_num [Numerics.mis]) F, upper_ok (by norm_num [Numerics.mis, mismatch]) F⟩
```
